# Unrestricted Hartree-Fock energy of CH₃BeMg: bounds proved in Lean

## Problem

I want rigorous lower and upper bounds on the unrestricted Hartree-Fock energy of the radical CH₃BeMg (SMILES [CH2][Be][MgH]), in hartree. I mean the global infimum over 13 spin-up and 12 spin-down real orbitals, orthonormal within each spin, with no spatial symmetry imposed. The model is nonrelativistic, with no basis set. The nuclei are fixed points, and the energy includes their repulsion. The Lean file below gives their positions in bohr.

## Result

The exact value is between -259.88 and -253.769. The bounds differ by 2.4% of the size of the lower one.

## The claim in Lean 4

```lean
import Mathlib

open MeasureTheory

abbrev Space := EuclideanSpace ℝ (Fin 3)

/-- `N` quantum particles: their masses, their potential energy, and a condition on their wave function. -/
structure Particles (N : ℕ) where
  mass : Fin N → ℝ
  potential : (Fin N → Space) → ℝ
  Allowed : ((Fin N → Space) → ℝ) → Prop

def Particles.IsState {N : ℕ} (S : Particles N) (ψ : (Fin N → Space) → ℝ) : Prop :=
  ContDiff ℝ (⊤ : ℕ∞) ψ ∧ HasCompactSupport ψ ∧ S.Allowed ψ ∧ ∫ x, ψ x ^ 2 = 1

noncomputable def kinetic {N : ℕ} (mass : Fin N → ℝ) (ψ : (Fin N → Space) → ℝ)
    (x : Fin N → Space) : ℝ :=
  ∑ i, ∑ k, fderiv ℝ ψ x (Pi.single i (EuclideanSpace.single k 1)) ^ 2 / (2 * mass i)

noncomputable def Particles.energy {N : ℕ} (S : Particles N) (ψ : (Fin N → Space) → ℝ) : ℝ :=
  ∫ x, (kinetic S.mass ψ x + S.potential x * ψ x ^ 2)

noncomputable def Particles.groundEnergy {N : ℕ} (S : Particles N) : ℝ :=
  sInf (S.energy '' {ψ | S.IsState ψ})

/-- The Pauli principle for electrons, of which the first `up` have spin up and the rest spin down. -/
def Pauli {N : ℕ} (up : ℕ) (ψ : (Fin N → Space) → ℝ) : Prop :=
  ∀ i j : Fin N, i ≠ j → (i.val < up ↔ j.val < up) → ∀ x, ψ (x ∘ Equiv.swap i j) = -ψ x

/-- The Coulomb energy of electrons at `x`, among nuclei given as (charge, position). -/
noncomputable def coulomb {N : ℕ} (nuclei : List (ℝ × Space)) (x : Fin N → Space) : ℝ :=
  ∑ i, ((∑ j ∈ Finset.Iio i, 1 / ‖x i - x j‖) - (nuclei.map fun n => n.1 / ‖x i - n.2‖).sum)

/-- The Coulomb repulsion of the nuclei, with each pair counted once. -/
noncomputable def nuclearRepulsion : List (ℝ × Space) → ℝ
  | [] => 0
  | n :: rest => (rest.map fun m => n.1 * m.1 / ‖n.2 - m.2‖).sum + nuclearRepulsion rest

/-- `N` electrons, `up` of them with spin up, among fixed nuclei. -/
noncomputable def molecule (N up : ℕ) (nuclei : List (ℝ × Space)) : Particles N where
  mass _ := 1
  potential x := coulomb nuclei x + nuclearRepulsion nuclei
  Allowed := Pauli up

/-- The same particles, with a further condition on their wave function. -/
def Particles.restrict {N : ℕ} (S : Particles N) (P : ((Fin N → Space) → ℝ) → Prop) : Particles N :=
  { S with Allowed := fun ψ => S.Allowed ψ ∧ P ψ }

/-- The same particles, with `V` added to their potential energy. -/
def Particles.perturb {N : ℕ} (S : Particles N) (V : (Fin N → Space) → ℝ) : Particles N :=
  { S with potential := fun x => S.potential x + V x }

/-- The energy levels, by the min-max principle. They are counted from 0, with multiplicity. -/
noncomputable def Particles.level {N : ℕ} (S : Particles N) (k : ℕ) : ℝ :=
  sInf {E | ∃ ψ : Fin (k + 1) → (Fin N → Space) → ℝ, ∀ c : Fin (k + 1) → ℝ, ∑ a, c a ^ 2 = 1 →
    S.IsState (∑ a, c a • ψ a) ∧ S.energy (∑ a, c a • ψ a) ≤ E}

noncomputable def mean {N : ℕ} (f ψ : (Fin N → Space) → ℝ) : ℝ :=
  ∫ x, f x * ψ x ^ 2

/-- The value of `A` in the ground state, or its least value if there are several: the lower limit of
`A ψ` as the energy of `ψ` tends to the lowest. -/
noncomputable def Particles.groundValue {N : ℕ} (S : Particles N) (A : ((Fin N → Space) → ℝ) → ℝ) : ℝ :=
  sSup {a | ∃ ε > 0, ∀ ψ, S.IsState ψ → S.energy ψ ≤ S.groundEnergy + ε → a ≤ A ψ}

noncomputable def gradientEnergy (φ : Space → ℝ) : ℝ :=
  ∫ r, ∑ k, fderiv ℝ φ r (EuclideanSpace.single k 1) ^ 2 / 2

noncomputable def selfRepulsion (ρ : Space → ℝ) : ℝ :=
  (∫ r, ∫ r', ρ r * ρ r' / ‖r - r'‖) / 2

/-- The classical Coulomb energy of the nuclei and of electrons with the density `ρ`. -/
noncomputable def electrostatic (nuclei : List (ℝ × Space)) (ρ : Space → ℝ) : ℝ :=
  nuclearRepulsion nuclei + selfRepulsion ρ - ∫ r, (nuclei.map fun n => n.1 / ‖r - n.2‖).sum * ρ r

def AreOrbitals {n : ℕ} (φ : Fin n → Space → ℝ) : Prop :=
  (∀ i, ContDiff ℝ (⊤ : ℕ∞) (φ i) ∧ HasCompactSupport (φ i)) ∧
    ∀ i j, ∫ r, φ i r * φ j r = if i = j then 1 else 0

/-- The kinetic and exchange energy of the electrons of one spin. -/
noncomputable def oneSpin {n : ℕ} (φ : Fin n → Space → ℝ) : ℝ :=
  (∑ i, gradientEnergy (φ i)) - ∑ i, ∑ j, selfRepulsion (φ i * φ j)

/-- The energy of the Slater determinant with the spin-up orbitals `α` and the spin-down orbitals `β`. -/
noncomputable def hartreeFock {n m : ℕ} (nuclei : List (ℝ × Space)) (α : Fin n → Space → ℝ)
    (β : Fin m → Space → ℝ) : ℝ :=
  oneSpin α + oneSpin β + electrostatic nuclei fun r => (∑ i, α i r ^ 2) + ∑ i, β i r ^ 2

noncomputable def nuclei : List (ℝ × Space) :=
  [(6, !₂[4.612, -0.003, 0]), (4, !₂[1.467, 0.018, 0]), (12, !₂[-3.223, 0.001, 0]),
   (1, !₂[5.83, 1.68, 0]), (1, !₂[5.785, -1.718, 0]), (1, !₂[-6.485, -0.025, 0])]

noncomputable def quantity : ℝ :=
  sInf {E | ∃ (α : Fin 13 → Space → ℝ) (β : Fin 12 → Space → ℝ),
    AreOrbitals α ∧ AreOrbitals β ∧ E = hartreeFock nuclei α β}

def Claim (bound : ℝ) : Prop :=
  bound ≤ quantity
```

## Numerical facts

These assertions were checked in ball arithmetic. The proof assumes them, as the proposition `Facts` about exact real numbers, with their definitions in the namespace `Numerics`. A body of `...` stands for an array in the certificate.

```python
# Left out here: 94 repetitive lines, which define qm_gauss_derivative, qm_gauss_coefficient, qm_boys_down, qm_hermite_coulomb, qm_expansion, qm_product, qm_overlap, qm_slopes, qm_triple, qm_cell, qm_below_gaussian, qm_below_shell and more.

def gA(i: Nat) -> Nat: ...
def la(i: Nat) -> Real: ...
def gd(i: Nat, j: Nat) -> Real: ...
def NZ(a: Nat) -> Real:
    return real(6) if a==0 else real(4) if a==1 else real(12) if a==2 else real(1)
def NX(a: Nat, c: Nat) -> Real:
    return (real(4.612) if a==0 else real(1.467) if a==1 else real(-3.223) if a==2 else real(5.83) if a==3 else real(5.785) if a==4 else real(-6.485)) if c==0 else (real(-0.003) if a==0 else real(0.018) if a==1 else real(0.001) if a==2 else real(1.68) if a==3 else real(-1.718) if a==4 else real(-0.025)) if c==1 else real(0)
ENuc = sum(NZ(a)*NZ(b)/sqrt(sum((NX(a,k)-NX(b,k))**2 for k in range(3))) for a in range(6) for b in range(a))
@table(np_())
def ga(i: Nat) -> Real:
    return 0 if i==0 else exp(la(i))
@table(np_(),3)
def gx(i: Nat, c: Nat) -> Real:
    return NX(gA(i),c) if gA(i)<6 else gd(i,c)
@table(np_(),5)
def NP(i: Nat, c: Nat) -> Real:
    return -ga(i)*(gx(i,0)**2+gx(i,1)**2+gx(i,2)**2) if c==0 else ga(i) if c==1 else ga(i)*gx(i,c-2)
@table(np_()-1,5)
def BP(i: Nat, c: Nat) -> Real:
    return NP(i+1,c)
p32 = pi*sqrt(pi)
def i3(k: Real, a: Real, x: Real, y: Real, z: Real) -> Real:
    return p32*exp(k+(x*x+y*y+z*z)/a)/(a*sqrt(a))
def ud(k: Real, a: Real, x: Real, y: Real, z: Real, l: Real, b: Real, u: Real, v: Real, w: Real) -> Real:
    return a*b/(a+b)*((x/a-u/b)**2+(y/a-v/b)**2+(z/a-w/b)**2)
def il(k: Real, a: Real, x: Real, y: Real, z: Real, l: Real, b: Real, u: Real, v: Real, w: Real) -> Real:
    return i3(k+l,a+b,x+u,y+v,z+w)*(a*b/(a+b))*(4*ud(k,a,x,y,z,l,b,u,v,w)-6)
def ill(k: Real, a: Real, x: Real, y: Real, z: Real, l: Real, b: Real, u: Real, v: Real, w: Real) -> Real:
    return i3(k+l,a+b,x+u,y+v,z+w)*(a*b/(a+b))**2*(60-80*ud(k,a,x,y,z,l,b,u,v,w)+16*ud(k,a,x,y,z,l,b,u,v,w)**2)
def ov(i: Nat, j: Nat) -> Real:
    return i3(BP(i,0)+BP(j,0), BP(i,1)+BP(j,1), BP(i,2)+BP(j,2), BP(i,3)+BP(j,3), BP(i,4)+BP(j,4))
def ns(s: Nat) -> Nat:
    return 13 if s==0 else 12

def ng() -> Nat: ...
def sg(i: Nat) -> Nat: ...
def nt(i: Nat) -> Nat: ...
def wi(i: Nat, j: Nat) -> Nat: ...
def nl() -> Nat: ...
def pg(i: Nat) -> Nat: ...
def pa(i: Nat) -> Nat: ...
def pb(i: Nat) -> Nat: ...
def gb(i: Nat) -> Nat: ...
def blk(i: Nat) -> Nat: ...
def nm() -> Nat: ...
def ncv() -> Nat: ...
def nsc() -> Nat: ...
def ls(i: Nat) -> Real: ...
def wc(i: Nat, j: Nat) -> Real: ...
def wlo(i: Nat) -> Real: ...
def we(i: Nat) -> Real: ...
def hps(i: Nat, j: Nat) -> Real: ...
def hth(i: Nat, j: Nat) -> Real: ...
def pc(i: Nat, j: Nat) -> Real: ...
def kd(i: Nat, j: Nat) -> Real: ...
def leta(i: Nat) -> Real: ...
def sa(s: Nat) -> Real:
    return exp(ls(s))
@table(ng())
def ag(g: Nat) -> Real:
    return sa(sg(g))
def den(t: Real, k: Nat) -> Real:
    return max(1-ga(k)/t,0.001)
def dam(t: Real, k: Nat) -> Real:
    return 1/sqrt(den(t,k))**3
@table(ng(),12)
def zc(g: Nat, t: Nat) -> Real:
    return wc(g,t)*dam(4*ag(g),wi(g,t)) if t<nt(g) else -wlo(g)
@table(ng(),12,5)
def zp(g: Nat, t: Nat, c: Nat) -> Real:
    return NP(wi(g,t),c)/den(4*ag(g),wi(g,t)) if t<nt(g) else 0
@table(ng(),12,m1())
def hc(g: Nat, t: Nat, k: Nat) -> Real:
    return -zc(g,t)*hth(g,k) if t<nt(g)+1 else hps(g,k)*dam(2*ag(g),k+1)
@table(ng(),12,m1(),5)
def hp(g: Nat, t: Nat, k: Nat, c: Nat) -> Real:
    return zp(g,t,c)+BP(k,c) if t<nt(g)+1 else BP(k,c)/den(2*ag(g),k+1)
@table(ng())
def hf(g: Nat) -> Real:
    return sqrt(pi/ag(g))**3
def hE(g: Nat) -> Real:
    return sum(hc(g,t,k)*hc(g,u,l)*i3(hp(g,t,k,0)+hp(g,u,l,0), hp(g,t,k,1)+hp(g,u,l,1), hp(g,t,k,2)+hp(g,u,l,2), hp(g,t,k,3)+hp(g,u,l,3), hp(g,t,k,4)+hp(g,u,l,4)) for k in range(m1()) for t in range(nt(g)+2) for l in range(m1()) for u in range(nt(g)+2))
def hT(g: Nat) -> Real:
    return sum(-hc(g,t,k)*hth(g,l)*i3(hp(g,t,k,0)+BP(l,0), hp(g,t,k,1)+BP(l,1), hp(g,t,k,2)+BP(l,2), hp(g,t,k,3)+BP(l,3), hp(g,t,k,4)+BP(l,4)) for k in range(m1()) for t in range(nt(g)+1) for l in range(m1()))
@table(ng())
def hC(g: Nat) -> Real:
    return hf(g)*(hT(g)+hE(g)/(wlo(g)+we(g)))/2
assert all(0<wlo(g)+we(g) and 0<=we(g) and gb(g)<5 and sg(g)<nsc() and all(0.001<=1-ga(wi(g,t))/(4*ag(g)) and wi(g,t)<m1()+1 for t in range(nt(g))) and all(hps(g,k)==0 or 0.001<=1-ga(k+1)/(2*ag(g)) for k in range(m1())) for g in range(ng()))
assert all(pg(l)<ng() for l in range(nl()))
assert all(blk(i)<5 for i in range(nm()))
def i6(k: Real, a: Real, b: Real, c: Real, x: Real, y: Real, z: Real, u: Real, v: Real, w: Real) -> Real:
    d = a*b-c*c
    return exp(k+(b*(x*x+y*y+z*z)+a*(u*u+v*v+w*w)+(c+c)*(x*u+y*v+z*w))/d)/(d*sqrt(d))
def ten(i: Nat, j: Nat, c: Nat) -> Real:
    return NP(i,0)+NP(j,0) if c==0 else NP(i,1) if c==1 else NP(j,1) if c==2 else 0 if c==3 else NP(i,c-2) if c<7 else NP(j,c-5)
def mid(a: Real, i: Nat, c: Nat) -> Real:
    return NP(i,0) if c==0 else a+NP(i,1)/4 if c<3 else a-NP(i,1)/4 if c==3 else NP(i,c-2)/2 if c<7 else NP(i,c-5)/2
def weta(g: Nat) -> Real:
    return max(0,-wlo(g))
@table(ng(),28)
def rc(g: Nat, u: Nat) -> Real:
    return (-wc(g,u//3) if u%3==2 else wc(g,u//3)/2) if u<nt(g)*3 else weta(g)
def rq(g: Nat, u: Nat, c: Nat) -> Real:
    return (mid(ag(g),wi(g,u//3),c) if u%3==2 else ten(wi(g,u//3),0,c) if u%3==0 else ten(0,wi(g,u//3),c)) if u<nt(g)*3 else 0
def sw(c: Nat) -> Nat:
    return 2 if c==1 else 1 if c==2 else c if c<4 else c+3 if c<7 else c-3
def nq(l: Nat) -> Nat:
    return nt(pg(l))*3+1
def lb(l: Nat) -> Nat:
    return gb(pg(l))
@table(nl(),10)
def bq(l: Nat, c: Nat) -> Real:
    return ten(pa(l)+1,pb(l)+1,c)
@table(nl(),28,10)
def kq(l: Nat, u: Nat, c: Nat) -> Real:
    return rq(pg(l),u,c)+bq(l,c)
@table(nl(),nl())
def KK0(l: Nat, n: Nat) -> Real:
    return pi**3*sum(rc(pg(l),u)*rc(pg(n),v)*(i6(kq(l,u,0)+kq(n,v,0), kq(l,u,1)+kq(n,v,1), kq(l,u,2)+kq(n,v,2), kq(l,u,3)+kq(n,v,3), kq(l,u,4)+kq(n,v,4), kq(l,u,5)+kq(n,v,5), kq(l,u,6)+kq(n,v,6), kq(l,u,7)+kq(n,v,7), kq(l,u,8)+kq(n,v,8), kq(l,u,9)+kq(n,v,9))+i6(kq(l,u,0)+kq(n,v,sw(0)), kq(l,u,1)+kq(n,v,sw(1)), kq(l,u,2)+kq(n,v,sw(2)), kq(l,u,3)+kq(n,v,sw(3)), kq(l,u,4)+kq(n,v,sw(4)), kq(l,u,5)+kq(n,v,sw(5)), kq(l,u,6)+kq(n,v,sw(6)), kq(l,u,7)+kq(n,v,sw(7)), kq(l,u,8)+kq(n,v,sw(8)), kq(l,u,9)+kq(n,v,sw(9)))) for u in range(nq(l)) for v in range(nq(n)))/2 if n<=l and lb(l)==lb(n) else 0
@table(nl(),nl())
def KB(l: Nat, n: Nat) -> Real:
    return pi**3*sum(rc(pg(l),u)*(i6(kq(l,u,0)+bq(n,0), kq(l,u,1)+bq(n,1), kq(l,u,2)+bq(n,2), kq(l,u,3)+bq(n,3), kq(l,u,4)+bq(n,4), kq(l,u,5)+bq(n,5), kq(l,u,6)+bq(n,6), kq(l,u,7)+bq(n,7), kq(l,u,8)+bq(n,8), kq(l,u,9)+bq(n,9))+i6(kq(l,u,0)+bq(n,sw(0)), kq(l,u,1)+bq(n,sw(1)), kq(l,u,2)+bq(n,sw(2)), kq(l,u,3)+bq(n,sw(3)), kq(l,u,4)+bq(n,sw(4)), kq(l,u,5)+bq(n,sw(5)), kq(l,u,6)+bq(n,sw(6)), kq(l,u,7)+bq(n,sw(7)), kq(l,u,8)+bq(n,sw(8)), kq(l,u,9)+bq(n,sw(9)))) for u in range(nq(l)))/2 if pg(l)==pg(n) else 0
def fi(i: Nat) -> Nat:
    return m1()+(ncv()+i)
@table(nm(),5)
def FP(i: Nat, c: Nat) -> Real:
    return BP(fi(i),c)
@table(nm(),nm())
def FS(i: Nat, j: Nat) -> Real:
    return ov(fi(i),fi(j))
@table(2,nm(),nm())
def Md(s: Nat, i: Nat, j: Nat) -> Real:
    return kd(i,j)+kd(j,i) if blk(i)==blk(j) else 0
def hal(k: Real, a: Real, b: Real, c: Real, x: Real, y: Real, z: Real, u: Real, v: Real, w: Real, n: Nat) -> Real:
    return k+(x*x+y*y+z*z)/a if n==0 else b-c*c/a if n==1 else u+c*x/a if n==2 else v+c*y/a if n==3 else w+c*z/a
@table(nl())
def PR(l: Nat) -> Real:
    @table(nq(l),nm())
    def E2(u: Nat, j: Nat) -> Real:
        return i3(FP(j,0),kq(l,u,2)+FP(j,1),kq(l,u,7)+FP(j,2),kq(l,u,8)+FP(j,3),kq(l,u,9)+FP(j,4)) if blk(j)==lb(l) else 0
    def row(i: Nat) -> Real:
        @table(nq(l),5)
        def H(u: Nat, c: Nat) -> Real:
            return hal(kq(l,u,0)+ten(fi(i)+1,0,0), kq(l,u,1)+ten(fi(i)+1,0,1), kq(l,u,2)+ten(fi(i)+1,0,2), kq(l,u,3)+ten(fi(i)+1,0,3), kq(l,u,4)+ten(fi(i)+1,0,4), kq(l,u,5)+ten(fi(i)+1,0,5), kq(l,u,6)+ten(fi(i)+1,0,6), kq(l,u,7)+ten(fi(i)+1,0,7), kq(l,u,8)+ten(fi(i)+1,0,8), kq(l,u,9)+ten(fi(i)+1,0,9),c)
        @table(nq(l))
        def A(u: Nat) -> Real:
            return rc(pg(l),u)*(p32/((kq(l,u,1)+FP(i,1))*sqrt(kq(l,u,1)+FP(i,1))))*(1 if u%3==2 else exp(H(u,0)))
        return sum((pc(0,l)*Md(0,i,j)+pc(1,l)*Md(1,i,j))*sum(A(u)*i3(H(u,0)+FP(j,0), H(u,1)+FP(j,1), H(u,2)+FP(j,2), H(u,3)+FP(j,3), H(u,4)+FP(j,4)) if u%3==2 else A(u)*E2(u,j) for u in range(nq(l))) if blk(j)==lb(l) else 0 for j in range(nm()))
    return sum(row(i) if blk(i)==lb(l) else 0 for i in range(nm()))
@table(2,nm(),nm())
def MS(s: Nat, i: Nat, j: Nat) -> Real:
    return sum(Md(s,i,k)*FS(k,j) for k in range(nm())) if blk(i)==blk(j) else 0
def cB(s: Nat, g: Nat) -> Real:
    return sum(pc(s,l)*pc(s,n)*KB(l,n) if pg(l)==g and pg(n)==g else 0 for l in range(nl()) for n in range(nl()))
def eK(s: Nat, b: Nat) -> Real:
    return sum(pc(s,l)*pc(s,n)*(KK0(l,n) if n<=l else KK0(n,l)) if lb(l)==b and lb(n)==b else 0 for l in range(nl()) for n in range(nl()))
def eM(s: Nat, b: Nat) -> Real:
    return sum(MS(s,i,j)*MS(s,j,i) if blk(i)==b and blk(j)==b else 0 for i in range(nm()) for j in range(nm()))
@table(5)
def eB(b: Nat) -> Real:
    return eK(0,b)+eK(1,b)-2*sum(PR(l) if lb(l)==b else 0 for l in range(nl()))+(eM(0,b)+eM(1,b))
CX = show(sum(cB(0,g)+cB(1,g) for g in range(ng()))/2)+show(sum(eB(b)/(2*exp(leta(b)))+exp(leta(b))*25/2 for b in range(5)))

def nn() -> Nat: ...
def tj(i: Nat) -> Nat: ...
def tax(i: Nat) -> Nat: ...
def tl(i: Nat) -> Nat: ...
def tr(i: Nat) -> Nat: ...
def ts(i: Nat, j: Nat) -> Nat: ...
def nr() -> Nat: ...
def tlo(i: Nat, j: Nat) -> Real: ...
def thi(i: Nat, j: Nat) -> Real: ...
def ncf(i: Nat, j: Nat) -> Real: ...
def nB(i: Nat) -> Real: ...
def lep(i: Nat) -> Real: ...
def rho() -> Real: ...
def kap() -> Real: ...
def eta0() -> Real: ...
def cv(i: Nat) -> Real: ...
def scw(i: Nat) -> Real: ...
def mesh(i: Nat, j: Nat) -> Real: ...
@table(ng(),m1()+1)
def Wd(g: Nat, k: Nat) -> Real:
    return sum(wc(g,t) if wi(g,t)==k else 0 for t in range(nt(g)))
@table(m1()+1)
def Vc(k: Nat) -> Real:
    return (-rho()-sum(nB(a) for a in range(6))-sum(we(g)+weta(g) for g in range(ng()))/2 if k==0 else sum(hf(g)*hps(g,k-1) for g in range(ng())))-sum(ncf(a,k) for a in range(6))-sum(Wd(g,k) for g in range(ng()))/2
theta = 1/2-4*sum(exp(lep(a)) for a in range(6))
def jn(j: Nat) -> Nat:
    return m1()+1+ncv() if j==0 else ncv() if j==1 else nt(j-2) if j<ng()+2 else m1()+1
def ji(j: Nat, k: Nat) -> Nat:
    return k if j==0 else m1()+k+1 if j==1 else wi(j-2,k) if j<ng()+2 else k
def j0(j: Nat) -> Real:
    return -kap() if j==0 else eta0() if j==1 else -wlo(j-2) if j<ng()+2 else scw(j-(ng()+2))-sum(we(g) if sg(g)==j-(ng()+2) else 0 for g in range(ng()))
def jc(j: Nat, k: Nat) -> Real:
    return (Vc(k) if k<m1()+1 else cv(k-(m1()+1))**2) if j==0 else -(cv(k)**2/(2*ga(m1()+k+1))) if j==1 else zc(j-2,k) if j<ng()+2 else -sum(Wd(g,k) if sg(g)==j-(ng()+2) else 0 for g in range(ng()))
def ja(j: Nat, k: Nat) -> Real:
    return ga(ji(j,k))/(den(4*ag(j-2),ji(j,k)) if 2<=j and j<ng()+2 else 1)
def qlo(a: Real, A: Real, l: Real, h: Real) -> Real:
    return a*max(0,max(l-A,A-h))**2
def cur(c: Real, a: Real, q: Real) -> Real:
    return a*(max(c,0)*((4*max(q,1.5)-2)*exp(-max(q,1.5)))+max(-c,0)*(2*exp(-q)))
def tn(n: Nat, c: Nat, i: Nat) -> Real:
    return tlo(n,c)+i*((thi(n,c)-tlo(n,c))/(real(ts(n,c))+1))
def fl(n: Nat, k: Nat) -> Nat:
    return 0 if tj(n)==0 and m1()<k and 7.01<sum(qlo(ga(k),gx(k,c),tlo(n,c),thi(n,c)) for c in range(3)) else 1
def leaf(n: Nat) -> Nat:
    @table(jn(tj(n)))
    def Z(k: Nat) -> Nat:
        return fl(n,k)
    @table(jn(tj(n)))
    def C(k: Nat) -> Real:
        return 0 if Z(k)==0 else jc(tj(n),k)
    @table(jn(tj(n)))
    def A(k: Nat) -> Real:
        return ja(tj(n),k)
    def Q(c: Nat, k: Nat) -> Real:
        return qlo(A(k),gx(ji(tj(n),k),c),tlo(n,c),thi(n,c))
    @table(3,jn(tj(n)))
    def QT(c: Nat, k: Nat) -> Real:
        return 0 if Z(k)==0 else Q(c,k)
    def M(c: Nat, d: Nat, e: Nat) -> Real:
        return sum(0 if Z(k)==0 else cur(C(k),A(k),QT(c,k))*exp(-(QT(d,k)+QT(e,k))) for k in range(jn(tj(n))))*((thi(n,c)-tlo(n,c))/(real(ts(n,c))+1))**2/8
    @table(3,ts(n,0)+ts(n,1)+ts(n,2)+2)
    def X(c: Nat, i: Nat) -> Real:
        return tn(n,c,i)
    def EE(c: Nat, i: Nat, k: Nat) -> Real:
        return 0 if Z(k)==0 else exp(-A(k)*(X(c,i)-gx(ji(tj(n),k),c))**2)
    @table(ts(n,0)+2,jn(tj(n)))
    def E0(i: Nat, k: Nat) -> Real:
        return EE(0,i,k)
    @table(ts(n,1)+2,jn(tj(n)))
    def E1(i: Nat, k: Nat) -> Real:
        return EE(1,i,k)
    @table(ts(n,2)+2,jn(tj(n)))
    def E2(i: Nat, k: Nat) -> Real:
        return EE(2,i,k)
    @table(ts(n,0)+2,ts(n,1)+2,jn(tj(n)))
    def EP(i: Nat, j: Nat, k: Nat) -> Real:
        return 0 if Z(k)==0 else C(k)*E0(i,k)*E1(j,k)
    er = M(0,1,2)+M(1,0,2)+M(2,0,1)-j0(tj(n))
    return sum(0 if er<=sum(0 if Z(k)==0 else EP(i,j,k)*E2(l,k) for k in range(jn(tj(n)))) else 1 for i in range(ts(n,0)+2) for j in range(ts(n,1)+2) for l in range(ts(n,2)+2))
assert all((tax(n)==3 and leaf(n)==0) or (n<tl(n) and n<tr(n) and tl(n)<nn() and tr(n)<nn() and tj(tl(n))==tj(n) and tj(tr(n))==tj(n) and tax(n)<3 and tlo(tr(n),tax(n))<=thi(tl(n),tax(n)) and all(tlo(tl(n),c)<=tlo(n,c) and thi(n,c)<=thi(tr(n),c) and (c==tax(n) or (thi(n,c)<=thi(tl(n),c) and tlo(tr(n),c)<=tlo(n,c))) for c in range(3))) for n in range(nn()))
assert all(j<nn() and tj(j)==j and all(tlo(j,c)<=-10100 and 10100<=thi(j,c) for c in range(3)) and all(abs(gx(ji(j,k),c))<=100 for k in range(jn(j)) for c in range(3)) and 0<=j0(j)+sum(jc(j,k) if ji(j,k)==0 else min(0,jc(j,k))*exp(-ja(j,k)*10000**2) for k in range(jn(j))) for j in range(ng()+2+nsc()))

def nu() -> Nat: ...
def kk() -> Nat: ...
def ny() -> Nat: ...
def ngt() -> Nat: ...
def gt(i: Nat) -> Real: ...
def gc(i: Nat) -> Real: ...
def ginf() -> Real: ...
def LLd(i: Nat, j: Nat) -> Real: ...
def YYd(i: Nat, j: Nat) -> Real: ...
def ZZd(i: Nat, j: Nat) -> Real: ...
def UU(i: Nat, j: Nat, k: Nat) -> Real: ...
def rr(i: Nat, j: Nat) -> Real: ...
def sss(i: Nat) -> Real: ...
@table(2,kk(),nm())
def LL(s: Nat, i: Nat, j: Nat) -> Real:
    return LLd(i,j)
@table(2,ny(),nm())
def YY(s: Nat, i: Nat, j: Nat) -> Real:
    return YYd(i,j)
@table(2,kk(),ncv()+ny())
def ZZ(s: Nat, i: Nat, j: Nat) -> Real:
    return ZZd(i,j)
def PG(r: Real, Rr: Real, k: Nat) -> Real:
    return sum(qm_below_shell((theta-eta0())*gc(t)**2,gt(t),4,r,Rr,k)+qm_below_gaussian(kap()*gc(t)**2,gt(t),4,r,Rr,k) for t in range(ngt()))+qm_below_gaussian(-1,(theta-eta0())*ginf()**2,4,r,Rr,k)
assert 0<theta-eta0() and 0<kap() and all(0<gt(t) for t in range(ngt())) and 0<nr() and all(mesh(a,0)==0 and mesh(a,nr())==0 for a in range(8))
assert all(-(kap()*ginf()**2)<=PG(mesh(7,i),mesh(7,i+1),0)+sum(min(0,PG(mesh(7,i),mesh(7,i+1),k+1)) for k in range(4)) for i in range(nr()))
def ht(s: Real, d: Real) -> Real:
    return exp(-d/s)/sqrt(pi*s)**3
def gm(i: Nat) -> Real:
    return sqrt(pi/ga(i+1))**3
def grn(i: Nat, j: Nat) -> Real:
    s = 1/ga(i+1)+1/ga(j+1)
    d = (gx(i+1,0)-gx(j+1,0))**2+(gx(i+1,1)-gx(j+1,1))**2+(gx(i+1,2)-gx(j+1,2))**2
    return gm(i)*gm(j)*sum((gc(t) if t<ngt() else ginf())**2*ht(s+4*(gt(t) if t<ngt() else 0),d) for t in range(ngt()+1))
@table(ncv()+nm(),ncv()+nm())
def Gr0(i: Nat, j: Nat) -> Real:
    return grn(m1()+i,m1()+j) if j<=i else 0
@table(2,nm(),nm())
def Mf(s: Nat, i: Nat, j: Nat) -> Real:
    return Md(s,i,j)-sum(LL(s,l,i)*LL(s,l,j) for l in range(kk()))
@table(1,nm(),nm())
def YT(s: Nat, i: Nat, j: Nat) -> Real:
    return sum(YY(s,l,i)*YY(s,l,j) for l in range(ny())) if j<=i else 0
assert all(psd(nm(),lambda i,j: Mf(s,i,j)+(YT(s,i,j) if j<=i else YT(s,j,i))) for s in range(1))
def rl(j: Nat) -> Nat:
    return 1 if j<ncv() else nm()
def ri(j: Nat, t: Nat) -> Nat:
    return j if j<ncv() else ncv()+t
@table(2,ncv()+ny(),nm())
def ry(s: Nat, j: Nat, t: Nat) -> Real:
    return (cv(j)/sqrt(gm(m1()+j)) if t==0 else 0) if j<ncv() else YY(s,j-ncv(),t)
@table(1,ncv()+ny(),ncv()+nm())
def GY(s: Nat, j: Nat, i: Nat) -> Real:
    return sum(ry(s,j,t)*(Gr0(i,ri(j,t)) if ri(j,t)<=i else Gr0(ri(j,t),i)) for t in range(rl(j)))
@table(1,ncv()+ny(),ncv()+ny())
def CM(s: Nat, i: Nat, j: Nat) -> Real:
    return (1 if i==j else 0)-sum(ry(s,j,t)*GY(s,i,ri(j,t)) for t in range(rl(j)))+sum(ZZ(s,a,i)*ZZ(s,a,j) for a in range(kk())) if j<=i else 0
assert all(psd(ncv()+ny(),lambda i,j: CM(s,i,j) if j<=i else CM(s,j,i)) for s in range(1))
@table(m1()+1,m1()+1,5)
def VP(k: Nat, l: Nat, c: Nat) -> Real:
    return NP(k,c)+NP(l,c)
@table(m1()+1,m1()+1)
def VW(k: Nat, l: Nat) -> Real:
    return Vc(k)*Vc(l)
def VL(i: Nat, j: Nat) -> Real:
    return sum(Vc(k)*il(FP(i,0), FP(i,1), FP(i,2), FP(i,3), FP(i,4),NP(k,0)+FP(j,0), NP(k,1)+FP(j,1), NP(k,2)+FP(j,2), NP(k,3)+FP(j,3), NP(k,4)+FP(j,4)) for k in range(m1()+1))
@table(nu(),nu())
def HH0(i: Nat, j: Nat) -> Real:
    @table(5)
    def P(c: Nat) -> Real:
        return FP(i,c)+FP(j,c)
    return theta**2*ill(FP(i,0), FP(i,1), FP(i,2), FP(i,3), FP(i,4),FP(j,0), FP(j,1), FP(j,2), FP(j,3), FP(j,4))-theta*(VL(i,j)+VL(j,i))+sum(VW(k,k)*i3(VP(k,k,0)+P(0), VP(k,k,1)+P(1), VP(k,k,2)+P(2), VP(k,k,3)+P(3), VP(k,k,4)+P(4))+2*sum(VW(k,l)*i3(VP(k,l,0)+P(0), VP(k,l,1)+P(1), VP(k,l,2)+P(2), VP(k,l,3)+P(3), VP(k,l,4)+P(4)) for l in range(k)) for k in range(m1()+1)) if j<=i else 0
@table(nu(),nm())
def HG(i: Nat, j: Nat) -> Real:
    return -theta*il(FP(i,0), FP(i,1), FP(i,2), FP(i,3), FP(i,4),FP(j,0), FP(j,1), FP(j,2), FP(j,3), FP(j,4))+sum(Vc(k)*i3(NP(k,0)+FP(i,0)+FP(j,0), NP(k,1)+FP(i,1)+FP(j,1), NP(k,2)+FP(i,2)+FP(j,2), NP(k,3)+FP(i,3)+FP(j,3), NP(k,4)+FP(i,4)+FP(j,4)) for k in range(m1()+1))
@table(2,kk(),nm())
def US(s: Nat, a: Nat, j: Nat) -> Real:
    return sum(UU(s,a,i)*FS(j,i) for i in range(nu()))
@table(2,kk(),nm())
def UW(s: Nat, a: Nat, j: Nat) -> Real:
    return sum(US(s,a,i)*Mf(s,i,j) for i in range(nm()))
@table(2,kk(),nm())
def XG(s: Nat, a: Nat, j: Nat) -> Real:
    return sum(UU(s,a,i)*HG(i,j) for i in range(nu()))+sum(UW(s,a,i)*FS(i,j) for i in range(nm()))
@table(2,kk(),nu())
def XH(s: Nat, a: Nat, j: Nat) -> Real:
    return sum(UU(s,a,i)*(HH0(i,j) if j<=i else HH0(j,i)) for i in range(nu()))+sum(UW(s,a,i)*HG(j,i) for i in range(nm()))
@table(2,kk(),kk())
def XX(s: Nat, a: Nat, b: Nat) -> Real:
    return sum(UU(s,b,i)*XH(s,a,i) for i in range(nu()))+sum(UW(s,b,i)*XG(s,a,i) for i in range(nm()))
assert all(psd(kk(),lambda a,b: -sum(UU(s,b,i)*XG(s,a,i) for i in range(nu()))-(1 if a==b else 0)) and psd(kk(),lambda a,b: (1 if a==b else 0)-rr(s,a)*XX(s,a,b)*rr(s,b)) and 0<=sss(s) and all(0<=1-sss(s)*rr(s,a)**2 for a in range(kk())) for s in range(2))
def EO(s: Nat) -> Real:
    return -(sss(s)*ns(s)+sum((1-sss(s)*rr(s,a)**2)*XX(s,a,a) for a in range(kk())))

def oU() -> Nat: ...
def nU() -> Nat: ...
def uC(i: Nat, j: Nat, k: Nat) -> Real: ...
def bo(x: Real) -> Real:
    return boys(0,x) if x<1.23456 else sqrt(pi)/2*erf(sqrt(x))/sqrt(x)
@table(nU(),nU())
def uS(p: Nat, q: Nat) -> Real:
    return ov(oU()+p,oU()+q)
@table(nU(),nU(),5)
def uP(p: Nat, q: Nat, c: Nat) -> Real:
    return BP(oU()+p,c)+BP(oU()+q,c)
@table(nU(),nU(),3)
def uX(p: Nat, q: Nat, c: Nat) -> Real:
    return uP(p,q,c+2)/uP(p,q,1)
def uh(p: Nat, q: Nat) -> Real:
    return -il(BP(oU()+p,0), BP(oU()+p,1), BP(oU()+p,2), BP(oU()+p,3), BP(oU()+p,4),BP(oU()+q,0), BP(oU()+q,1), BP(oU()+q,2), BP(oU()+q,3), BP(oU()+q,4))/2-sum(NZ(a)*(uS(p,q)*(2/sqrt(pi))*sqrt(uP(p,q,1))*bo(uP(p,q,1)*((uX(p,q,0)-NX(a,0))**2+(uX(p,q,1)-NX(a,1))**2+(uX(p,q,2)-NX(a,2))**2))) for a in range(6))
tsp = 2/sqrt(pi)
def ug(p: Nat, q: Nat, r: Nat, s: Nat) -> Real:
    u = uP(p,q,1)*uP(r,s,1)/(uP(p,q,1)+uP(r,s,1))
    return uS(p,q)*uS(r,s)*tsp*sqrt(u)*bo(u*((uX(p,q,0)-uX(r,s,0))**2+(uX(p,q,1)-uX(r,s,1))**2+(uX(p,q,2)-uX(r,s,2))**2))
@table(2,13,13)
def uW(s: Nat, i: Nat, j: Nat) -> Real:
    return sum(uC(s,j,p)*sum(uS(p,q)*uC(s,i,q) for q in range(nU())) for p in range(nU()))-sum(uW(s,k,j)*uW(s,k,i)/uW(s,k,k) for k in range(i))
@table(2,13,nU())
def uU(s: Nat, i: Nat, p: Nat) -> Real:
    return (uC(s,i,p)-sum(uW(s,k,i)/sqrt(uW(s,k,k))*uU(s,k,p) for k in range(i)))/sqrt(uW(s,i,i))
@table(2,nU(),nU())
def uD(s: Nat, p: Nat, q: Nat) -> Real:
    return sum(uU(s,i,p)*uU(s,i,q) for i in range(ns(s)))
def uc(p: Nat, q: Nat, r: Nat, s: Nat) -> Real:
    return (uD(0,p,q)+uD(1,p,q))*(uD(0,r,s)+uD(1,r,s))-uD(0,p,s)*uD(0,q,r)-uD(1,p,s)*uD(1,q,r)
@table(nU(),nU())
def uJ(p: Nat, q: Nat) -> Real:
    return sum(uc(p,q,r,r)*ug(p,q,r,r)+sum((uc(p,q,r,s)+uc(p,q,s,r))*ug(p,q,r,s) for s in range(r)) for r in range(nU())) if q<=p else 0
EUp = ENuc+sum((uD(0,p,q)+uD(1,p,q))*uh(p,q) for p in range(nU()) for q in range(nU()))+sum(uJ(p,q) if q<=p else uJ(q,p) for p in range(nU()) for q in range(nU()))/2
assert all(0<uW(s,i,i) for s in range(2) for i in range(13))

def PN(a: Nat, r: Real, Rr: Real, k: Nat) -> Real:
    return qm_below_poles(exp(lep(a)),-NZ(a),3,r,Rr,k)+sum(qm_below_gaussian(ncf(a,t),ga(t),3,r,Rr,k) for t in range(m1()+1))
def PW(r: Real, Rr: Real, k: Nat) -> Real:
    return qm_below_poles(0,1,3,r,Rr,k)+sum(qm_below_gaussian(-scw(t),sa(t),3,r,Rr,k) for t in range(nsc()))
assert all(ncf(a,k)==0 or gA(k)==a for a in range(6) for k in range(m1()+1))
assert all(-nB(a)<=PN(a,mesh(a,i),mesh(a,i+1),0)+sum(min(0,PN(a,mesh(a,i),mesh(a,i+1),k+1)) for k in range(3)) for a in range(6) for i in range(nr()))
assert all(0<=PW(mesh(6,i),mesh(6,i+1),0)+sum(min(0,PW(mesh(6,i),mesh(6,i+1),k+1)) for k in range(3))+0.000000001 for i in range(nr()))
ELo = ENuc+25*rho()-show(sum(hC(g) for g in range(ng())))-CX+show(EO(0))+show(EO(1))-0.000001

assert -259.88 <= show(ELo)
assert show(EUp) < -253.769
```

The certificate's arrays, by value or by size: np_ = 3019; m1 = 202; gA: 3019; la: 3019; gd: 3019 × 3; oU = 2910; nU = 108; uC: 2 × 13 × 108; ng = 22; sg = [0, 1, 2, 3, 4, 5, 6, 7, 8, 9, 10, 10, 10, 11, 11, 11, 12, 12, 12, 13, 13, 14]; nt = [0, 0, 0, 0, 0, 0, 1, 1, 5, 9, 4, 3, 4, 3, 3, 4, 3, 3, 4, 3, 3, 3]; wi: 22 × 12; wc: 22 × 12; wlo: 22; we: 22; nl = 1062; pg: 1062; pa: 1062; pb: 1062; gb = [0, 0, 0, 0, 0, 0, 0, 0, 0, 0, 2, 3, 1, 2, 3, 1, 2, 3, 1, 2, 1, 1]; blk: 1127; nm = 1127; ncv = 1433; nsc = 15; ls: 15; hps: 22 × 202; hth: 22 × 202; pc: 2 × 1062; kd: 1127 × 1127; leta = [-4.1441827686787605, -2.9363336229720045, -4.340505214014914, -4.749804152181514, -20.72326583694641]; nr = 3000; ncf: 6 × 203; nB: 6; lep: 6; rho = -0.36; kap = 0.03; eta0 = 0.2064523590003617; cv: 1433; scw: 15; mesh: 8 × 3001; nu = 287; kk = 52; ny = 1082; ngt = 24; gt: 24; gc: 24; ginf = 7.15042939577244e-05; LLd: 52 × 1127; YYd: 1082 × 1127; ZZd: 52 × 2515; UU: 2 × 52 × 287; sss = [0.2565194010596985, 0.2565194010596985]; rr: 2 × 52; tj: 52991; tax: 52991; tl: 52991; tr: 52991; ts: 52991 × 3; tlo: 52991 × 3; thi: 52991 × 3; nn = 52991.

The calls to `show` printed:

```text
[2.274354306721704799024951 +/- 2.40e-22]
[42.12556455588292282485367 +/- 4.84e-24]
[-47.39838250102356129441654 +/- 1.29e-22]
[-47.65490190208325979855823 +/- 1.32e-22]
[153.7492528605837916714683 +/- 1.65e-23]
[-259.8658568458351601357469 +/- 5.48e-22]
[-253.7692749046692391772068 +/- 1.52e-23]
```

## Proof

Comments that start with `-->` or `/->` are Lean's own output: what is new in the first goal and its hypotheses before the next tactic, apart from very long entries. In them, … is a subterm that hasn't changed since that goal or hypothesis was last shown.

```lean
-- Left out here: 1037 repetitive declarations (Config, unit, unitOf, …, Pm).
section
noncomputable section
namespace HF
open Real Finset QM Numerics
def G (p : Pm) (x : Space) : ℝ := exp (p 0 - p 1*(x 0^2+x 1^2+x 2^2) + 2*(p 2*x 0+p 3*x 1+p 4*x 2))
def I3 (p : Pm) := i3 (p 0) (p 1) (p 2) (p 3) (p 4)
def IL (p q : Pm) := il (p 0) (p 1) (p 2) (p 3) (p 4) (q 0) (q 1) (q 2) (q 3) (q 4)
def ILL (p q : Pm) := ill (p 0) (p 1) (p 2) (p 3) (p 4) (q 0) (q 1) (q 2) (q 3) (q 4)
def cen (p : Pm) : Space := !₂[p 2/p 1, p 3/p 1, p 4/p 1]
def amp (p : Pm) := exp (p 0+(p 2*p 2+p 3*p 3+p 4*p 4)/p 1)
def gX (i : ℕ) : Space := !₂[gx i 0, gx i 1, gx i 2]
lemma nsq (x : Space) : ‖x‖^2 = x 0^2+x 1^2+x 2^2 := by simp [EuclideanSpace.norm_sq_eq, Fin.sum_univ_three]
variable {p q : Pm} {f : Space → ℝ}
lemma G_add (p q : Pm) (x) : G (p+q) x = G p x * G q x := by
  simp only [G, ← exp_add, Pi.add_apply]; congr 1; /-> ⊢ p 0 + q 0 - (p 1 + q 1) * (x.ofLp 0 ^ 2 + x.ofLp 1 ^ 2 + x.ofLp 2 ^ 2) + 2 * ((p 2 + q 2) * x.ofLp 0 + (p 3 + q 3) * x.ofLp 1 + (p 4 + q 4) * x.ofLp 2) = p 0 - p 1 * (x.ofLp 0 ^ 2 + x.ofLp 1 ^ 2 + x.ofLp 2 ^ 2) + 2 * (p 2 * x.ofLp 0 + p 3 * x.ofLp 1 + p 4 * x.ofLp 2) + (q 0 - q 1 * (x.ofLp 0 ^ 2 + x.ofLp 1 ^ 2 + x.ofLp 2 ^ 2) + 2 * (q 2 * x.ofLp 0 + q 3 * x.ofLp 1 + q 4 * x.ofLp 2)) -/ ring
lemma G_pos (p x) : 0 < G p x := exp_pos _
lemma G_cen (h : 0 < p 1) (x) : G p x = amp p * exp (-p 1*‖cen p - x‖^2) := by
  simp only [G, amp, ← exp_add, nsq]; congr 1; simp [cen]; field_simp; /-> ⊢ p 1 * (p 0 - p 1 * (x.ofLp 0 ^ 2 + x.ofLp 1 ^ 2 + x.ofLp 2 ^ 2) + 2 * (x.ofLp 0 * p 2 + x.ofLp 1 * p 3 + x.ofLp 2 * p 4)) = p 0 * p 1 + (p 2 ^ 2 + p 3 ^ 2 + p 4 ^ 2) + -((p 2 - p 1 * x.ofLp 0) ^ 2 + (p 3 - p 1 * x.ofLp 1) ^ 2 + (p 4 - p 1 * x.ofLp 2) ^ 2) -/ ring
lemma G_h (h : 0 < p 1) (x) : G p x = amp p * hermiteGauss (p 1) 0 (cen p - x) := by
  rw [hermiteGauss_zero, G_cen h]
lemma G_trial (h : 0 < p 1) : Trial (G p) := by
  rw [funext (G_h h)]; /-> ⊢ Trial fun x => amp p * hermiteGauss (p 1) 0 (cen p - x) -/ fun_prop (disch := assumption)
lemma sq3 {a : ℝ} (h : 0 < a) : √(π/a)^3 = p32/(a*√a) := by
  rw [pow_succ, sq_sqrt (by positivity), sqrt_div pi_pos.le, p32]; /-> ⊢ π / a * (√π / √a) = π * √π / (a * √a) -/ field_simp
lemma I3_eq (h : 0 < p 1) : I3 p = amp p * √(π/p 1)^3 := by
  rw [sq3 h, I3, i3, amp]; /-> ⊢ p32 * rexp (p 0 + (p 2 * p 2 + p 3 * p 3 + p 4 * p 4) / p 1) / (p 1 * √(p 1)) = rexp (p 0 + (p 2 * p 2 + p 3 * p 3 + p 4 * p 4) / p 1) * (p32 / (p 1 * √(p 1))) -/ ring
lemma int_G (h : 0 < p 1) : ∫ x, G p x = I3 p := by
  have := hermiteGauss_gaussian (l := 0) (P := cen p) (C := 0) h le_rfl
  --> this : ∫ (x : Space), rexp (-0 * ‖x - 0‖ ^ 2) * hermiteGauss (p 1) 0 (cen p - x) = √(π / (p 1 + 0)) ^ 3 * hermiteGauss (p 1 * 0 / (p 1 + 0)) 0 (cen p - 0)
  simp [hermiteGauss_zero] at this
  --> this : ∫ (x : Space), rexp (-(p 1 * ‖cen p - x‖ ^ 2)) = √(π / p 1) ^ 3
  simp [G_cen h, integral_const_mul, this, I3_eq h]
lemma int_GG (h : 0 < p 1) (k : 0 < q 1) : ∫ x, G p x * G q x = I3 (p+q) := by
  simp only [← G_add]; /-> ⊢ ∫ (x : Space), G (p + q) x = I3 (p + q) -/ exact int_G (add_pos h k)
lemma ga_nn (i) : 0 ≤ ga i := by unfold ga; /-> ⊢ 0 ≤ if i = 0 then 0 else rexp (la i) -/ split_ifs <;> positivity
lemma ga_pos (i) : 0 < ga (i+1) := by simp [ga, exp_pos]
lemma NP1 (i) : NP i 1 = ga i := by simp [NP]
lemma NP_nn (i) : 0 ≤ NP i 1 := ga_nn i
lemma BP_pos (i) : 0 < BP i 1 := ga_pos i
@[simp] lemma NP0 (c) : NP 0 c = 0 := by simp [NP, ga]
@[simp] lemma G0 (x) : G (NP 0) x = 1 := by simp [G]
lemma G_NP (i x) : G (NP i) x = exp (-ga i*‖x - gX i‖^2) := by
  simp only [G, nsq]; congr 1; simp [NP, gX]; /-> ⊢ -(ga i * (gx i 0 ^ 2 + gx i 1 ^ 2 + gx i 2 ^ 2)) - ga i * (x.ofLp 0 ^ 2 + x.ofLp 1 ^ 2 + x.ofLp 2 ^ 2) + 2 * (ga i * gx i 0 * x.ofLp 0 + ga i * gx i 1 * x.ofLp 1 + ga i * gx i 2 * x.ofLp 2) = -(ga i * ((x.ofLp 0 - gx i 0) ^ 2 + (x.ofLp 1 - gx i 1) ^ 2 + (x.ofLp 2 - gx i 2) ^ 2)) -/ ring
def d (i : ℕ) (x : Space) := G (NP i) x
def b (i : ℕ) (x : Space) := G (BP i) x
lemma d_succ (i) : d (i+1) = b i := rfl
@[simp] lemma d0 (x) : d 0 x = 1 := G0 x
@[fun_prop] lemma b_trial (i) : Trial (b i) := G_trial (BP_pos i)
@[fun_prop] lemma b_rapid (i) : Rapid (b i) := (b_trial i).rapid
@[fun_prop] lemma d_temp (i) : Tempered (d i) := by
  cases i
  --> ⊢ Tempered (d 0)
  · rw [funext d0]; /-> ⊢ Tempered fun x => 1 -/ fun_prop
  --> ⊢ Tempered (d (n✝ + 1))
  · exact (b_trial _).tempered
@[fun_prop] lemma d_slow (i) : Slow (d i) := (d_temp i).slow
lemma int_bb (i j) : ∫ x, b i x * b j x = ov i j := int_GG (BP_pos i) (BP_pos j)
def LG (p : Pm) (x : Space) := amp p * ∑ k : Fin 3, hermiteGauss (p 1) (Pi.single k 1 + Pi.single k 1) (cen p - x)
lemma LG_trial (h : 0 < p 1) : Trial (LG p) := by unfold LG; /-> ⊢ Trial fun x => amp p * ∑ k, hermiteGauss (p 1) (Pi.single k 1 + Pi.single k 1) (cen p - x) -/ fun_prop (disch := assumption)
lemma pd_h (c a l) (P : Space) (k) : pd (unit k) (fun x => c*hermiteGauss a l (P-x)) = fun x => -c*hermiteGauss a (l+Pi.single k 1) (P-x) := by
  ext x
  --> x : Space
  --> ⊢ pd (unit k) (fun x => c * hermiteGauss a l (P - x)) x = -c * hermiteGauss a (l + Pi.single k 1) (P - x)
  have h : Differentiable ℝ (hermiteGauss a l) := ContDiff.differentiable (n := (⊤:ℕ∞)) (by fun_prop) (by simp)
  have := ((h (P-x)).hasFDerivAt.comp x ((hasFDerivAt_id x).const_sub P)).fderiv
  --> this : fderiv ℝ (hermiteGauss a l ∘ HSub.hSub P) x = fderiv ℝ (hermiteGauss a l) (P - x) ∘SL (-ContinuousLinearMap.id ℝ Space)
  rw [pd_const_mul, ← pd_hermiteGauss]
  --> ⊢ c * pd (unit k) (fun x => hermiteGauss a l (P - x)) x = -c * pd (unit k) (hermiteGauss a l) (P - x)
  simp only [Function.comp_def, id] at this
  --> this : fderiv ℝ (fun x => hermiteGauss a l (P - x)) x = …
  simp [pd, this]
def KE (f g : Space → ℝ) := ∑ k, ∫ x, pd (unit k) f x * pd (unit k) g x
lemma KE_G (h : 0 < p 1) (hf : Trial f) : KE (G p) f = -∫ x, LG p x * f x := by
  have t (l) : Trial fun x => hermiteGauss (p 1) l (cen p - x) := by fun_prop (disch := assumption)
  simp only [LG, mul_sum, sum_mul]
  --> ⊢ KE (G p) f = -∫ (x : Space), ∑ i, amp p * hermiteGauss (p 1) (Pi.single i 1 + Pi.single i 1) (cen p - x) * f x
  rw [integral_finsetSum _ fun k _ => (((t _).const_mul _).mul_tempered hf.tempered).integrable, ← sum_neg_distrib]
  --> ⊢ KE (G p) f = ∑ x, -∫ (a : Space), amp p * hermiteGauss (p 1) (Pi.single x 1 + Pi.single x 1) (cen p - a) * f a
  refine sum_congr rfl fun k _ => ?_
  --> k : Fin 3;  x✝ : k ∈ univ
  --> ⊢ ∫ (x : Space), pd (unit k) (G p) x * pd (unit k) f x = -∫ (a : Space), amp p * hermiteGauss (p 1) (Pi.single k 1 + Pi.single k 1) (cen p - a) * f a
  rw [funext (G_h h), pd_h, by_parts ((t _).const_mul _).tempered hf, pd_h]; /-> ⊢ -∫ (x : Space), (fun x => - -amp p * hermiteGauss (p 1) (0 + Pi.single k 1 + Pi.single k 1) (cen p - x)) x * f x = … -/ simp
lemma KE_self (hf : Trial f) : KE f f = ∫ x, gradSq f x := by
  simp only [KE, gradSq, sq]; rw [integral_finsetSum]; intros; fun_prop
lemma form_KE {V g} (hV : Weight V) (hf : Trial f) (hg : Trial g) : form₁ V f g = KE f g/2 + ∫ x, V x*(f x*g x) := by
  rw [form₁_eq hV hf hg, KE, sum_div]
lemma int_hh (h : 0 < p 1) (k : 0 < q 1) (l m) : ∫ x, (amp p*hermiteGauss (p 1) l (cen p-x))*(amp q*hermiteGauss (q 1) m (cen q-x)) =
    I3 (p+q) * (-1)^(m 0+m 1+m 2) * ∏ c, qm_gauss_derivative (l c+m c) (p 1*q 1/(p 1+q 1)) ((cen p-cen q) c) := by
  rw [← int_GG h k]
  --> ⊢ … = (∫ (x : Space), G p x * G q x) * (-1) ^ (m 0 + m 1 + m 2) * …
  simp only [G_h h, G_h k, mul_mul_mul_comm (amp p) _ (amp q), integral_const_mul, hermiteGauss_overlap h k.le, add_zero, hermiteGauss_zero (X := cen p-cen q)]
  --> ⊢ amp p * amp q * ((-1) ^ (m 0 + m 1 + m 2) * √(π / (p 1 + q 1)) ^ 3 * hermiteGauss (p 1 * q 1 / (p 1 + q 1)) (l + m) (cen p - cen q)) = amp p * amp q * ((-1) ^ (0 0 + 0 1 + 0 2) * √(π / (p 1 + q 1)) ^ 3 * rexp (-(p 1 * q 1 / (p 1 + q 1)) * ‖cen p - cen q‖ ^ 2)) * (-1) ^ (m 0 + m 1 + m 2) * ∏ x, qm_gauss_derivative (l x + m x) (p 1 * q 1 / (p 1 + q 1)) ((cen p - cen q).ofLp x)
  simp [hermiteGauss]; /-> ⊢ amp p * amp q * (… * ((∏ k, qm_gauss_derivative (l k + m k) (p 1 * q 1 / (p 1 + q 1)) ((cen p).ofLp k - (cen q).ofLp k)) * rexp (-(p 1 * q 1 / (p 1 + q 1) * ‖cen p - cen q‖ ^ 2)))) = amp p * amp q * (√(π / (p 1 + q 1)) ^ 3 * rexp (-(p 1 * q 1 / (p 1 + q 1) * ‖cen p - cen q‖ ^ 2))) * (-1) ^ (m 0 + m 1 + m 2) * ∏ k, qm_gauss_derivative (l k + m k) (p 1 * q 1 / (p 1 + q 1)) ((cen p).ofLp k - (cen q).ofLp k) -/ ring
lemma gd0 (a x) : qm_gauss_derivative 0 a x = 1 := by rw [qm_gauss_derivative]; simp
lemma gd2 (a x) : qm_gauss_derivative 2 a x = 4*a^2*x^2-2*a := by simp [qm_gauss_derivative]; ring
lemma gd4 (a x) : qm_gauss_derivative 4 a x = 16*a^4*x^4-48*a^3*x^2+12*a^2 := by simp [qm_gauss_derivative]; ring
lemma int_LG (h : 0 < p 1) (k : 0 < q 1) : ∫ x, LG p x * G q x = IL p q := by
  simp only [LG, mul_sum, sum_mul, G_h k]
  --> ⊢ ∫ (x : Space), ∑ i, amp p * hermiteGauss (p 1) (Pi.single i 1 + Pi.single i 1) (cen p - x) * (amp q * hermiteGauss (q 1) 0 (cen q - x)) = IL p q
  rw [integral_finsetSum _ fun _ _ => Trial.integrable (by fun_prop (disch := assumption))]
  --> ⊢ ∑ i, ∫ (a : Space), amp p * hermiteGauss (p 1) (Pi.single i 1 + Pi.single i 1) (cen p - a) * (amp q * hermiteGauss (q 1) 0 (cen q - a)) = IL p q
  simp only [int_hh h k]
  --> ⊢ ∑ x, I3 (p + q) * (-1) ^ (0 0 + 0 1 + 0 2) * ∏ x_1, qm_gauss_derivative ((Pi.single x 1 + Pi.single x 1) x_1 + 0 x_1) (p 1 * q 1 / (p 1 + q 1)) ((cen p - cen q).ofLp x_1) = IL p q
  simp [Fin.sum_univ_three, Fin.prod_univ_three, gd0, gd2, IL, il, ud, I3, cen]; ring
lemma int_LL (h : 0 < p 1) (k : 0 < q 1) : ∫ x, LG p x * LG q x = ILL p q := by
  have := integral_sum_mul_sum (μ := volume) (u := fun (c : Fin 3) x => amp p*hermiteGauss (p 1) (Pi.single c 1+Pi.single c 1) (cen p-x)) (w := fun (c : Fin 3) x => amp q*hermiteGauss (q 1) (Pi.single c 1+Pi.single c 1) (cen q-x)) univ univ 1 1 (fun _ _ _ _ => Trial.integrable (by fun_prop (disch := assumption)))
  --> this : ∫ (x : Space), (∑ i, 1 i * (amp p * hermiteGauss (p 1) (Pi.single i 1 + Pi.single i 1) (cen p - x))) * ∑ j, 1 j * (amp q * hermiteGauss (q 1) (Pi.single j 1 + Pi.single j 1) (cen q - x)) = ∑ i, ∑ j, (1 i * ∫ (x : Space), amp p * hermiteGauss (p 1) (Pi.single i 1 + Pi.single i 1) (cen p - x) * (amp q * hermiteGauss (q 1) (Pi.single j 1 + Pi.single j 1) (cen q - x))) * 1 j
  simp only [Pi.one_apply, one_mul, int_hh h k, ← mul_sum] at this
  refine this.trans ?_
  --> ⊢ ∑ x, ∑ x_1, (I3 (p + q) * (-1) ^ ((Pi.single x_1 1 + Pi.single x_1 1) 0 + (Pi.single x_1 1 + Pi.single x_1 1) 1 + (Pi.single x_1 1 + Pi.single x_1 1) 2) * ∏ x_2, qm_gauss_derivative ((Pi.single x 1 + Pi.single x 1) x_2 + (Pi.single x_1 1 + Pi.single x_1 1) x_2) (p 1 * q 1 / (p 1 + q 1)) ((cen p - cen q).ofLp x_2)) * 1 = ILL p q
  simp [Fin.sum_univ_three, Fin.prod_univ_three, gd0, gd2, gd4, ILL, ill, ud, I3, cen]
  generalize p 1*q 1/(p 1+q 1) = u, p 2/p 1-q 2/q 1 = x, p 3/p 1-q 3/q 1 = y, p 4/p 1-q 4/q 1 = z
  --> u x y z : ℝ  ⊢ (long)
  ring
lemma tri_sum (n) (F : ℕ → ℕ → ℝ) : ∑ i ∈ range n, ∑ j ∈ range n, F i j = ∑ i ∈ range n, (F i i + ∑ j ∈ range i, (F i j+F j i)) := by
  induction n with
  | zero => simp
  | succ n h => rw [sum_range_succ (fun i => F i i+_), ← h]; simp only [sum_range_succ, sum_add_distrib]; ring
lemma half {F T : ℕ → ℕ → ℝ} (h : ∀ i j, j ≤ i → T i j = F i j) (s : ∀ i j, F i j = F j i) (i j) : (if j ≤ i then T i j else T j i) = F i j := by
  split_ifs with k
  --> k : j ≤ i  ⊢ T i j = F i j
  · exact h _ _ k
  --> k : ¬j ≤ i  ⊢ T j i = F i j
  · rw [h _ _ (by omega), s]
lemma isum {X ι} [MeasureSpace X] (s : Finset ι) (c : ι → ℝ) (u : ι → X → ℝ) (f : X → ℝ) (h : ∀ i ∈ s, Integrable fun x => u i x*f x) :
    ∫ x, (∑ i ∈ s, c i*u i x)*f x = ∑ i ∈ s, c i*∫ x, u i x*f x := …  -- left out, as it's much like another proof
lemma icomm {X} [MeasureSpace X] (f g : X → ℝ) : ∫ x, f x*g x = ∫ x, g x*f x := by simp only [mul_comm]
lemma icg {X} [MeasureSpace X] {f g : X → ℝ} (h : ∀ x, f x = g x) : ∫ x, f x = ∫ x, g x := by simp only [h]
def NC (a : ℕ) : Space := !₂[NX a 0, NX a 1, NX a 2]
lemma nuc_eq : nuclei = nucleiOf 6 NZ NX := rfl
lemma enuc : nuclearRepulsion nuclei = ENuc := by rw [nuc_eq, nuclearRepulsion_nucleiOf]; /-> ⊢ ∑ a ∈ range 6, ∑ b ∈ range a, NZ a * NZ b / √(∑ k ∈ range 3, (NX a k - NX b k) ^ 2) = ENuc -/ rfl
def VN (x : Space) := ∑ a ∈ range 6, NZ a * (1/‖x-NC a‖)
@[fun_prop] lemma VN_w : Weight VN := by unfold VN; fun_prop
lemma VN_eq (x : Space) : (nuclei.map fun n => n.1/‖x-n.2‖).sum = VN x := by
  rw [nuc_eq, sum_nucleiOf]; /-> ⊢ ∑ a ∈ range 6, (NZ a, !₂[NX a 0, NX a 1, NX a 2]).1 / ‖x - (NZ a, !₂[NX a 0, NX a 1, NX a 2]).2‖ = VN x -/ simp only [VN, NC, mul_one_div]
abbrev S2 := Space × Space
instance : (volume : Measure S2).IsAddHaarMeasure := Measure.prod.instIsAddHaarMeasure _ _
lemma iprod (f g : Space → ℝ) : ∫ z : S2, f z.1*g z.2 = (∫ x, f x)*∫ x, g x := integral_prod_mul f g
def CK (z : S2) := 1/‖z.1-z.2‖
@[fun_prop] lemma CK_w : Weight CK := by unfold CK; fun_prop
lemma rep_eq {f g : Space → ℝ} (hf : Rapid f) (hg : Rapid g) : ∫ x, ∫ y, f x*g y/‖x-y‖ = ∫ z : S2, CK z*(f z.1*g z.2) := by
  have : Integrable fun z : S2 => CK z*(f z.1*g z.2) := by fun_prop
  refine Eq.trans ?_ (integral_prod _ this).symm
  --> ⊢ … = ∫ (x : Space) (y : Space), CK (x, y) * (f (x, y).1 * g (x, y).2)
  exact icg fun x => icg fun y => by simp only [CK]; /-> x y : Space  ⊢ f x * g y / ‖x - y‖ = 1 / ‖x - y‖ * (f x * g y) -/ ring
def Ok {n} (φ : Fin n → Space → ℝ) := (∀ i, Trial (φ i)) ∧ ∀ i j, ∫ x, φ i x*φ j x = if i = j then 1 else 0
end HF
end
end

-- Module Two
def Two.Facts : Prop :=
  (∀ «g» : ℕ, «g» < (Numerics.«ng») → (((0 : ℝ) < ((Numerics.«wlo» «g») + (Numerics.«we» «g»))) ∧ (((0 : ℝ) ≤ (Numerics.«we» «g»)) ∧ (((Numerics.«gb» «g») < (5 : ℕ)) ∧ (((Numerics.«sg» «g») < (Numerics.«nsc»)) ∧ ((∀ «t» : ℕ, «t» < (Numerics.«nt» «g») → (((0.001 : ℝ) ≤ ((1 : ℝ) - ((Numerics.«ga» (Numerics.«wi» «g» «t»)) / ((4 : ℝ) * (Numerics.«ag» «g»))))) ∧ ((Numerics.«wi» «g» «t») < ((Numerics.«m1») + (1 : ℕ))))) ∧ (∀ «k» : ℕ, «k» < (Numerics.«m1») → (((Numerics.«hps» «g» «k») = (0 : ℝ)) ∨ ((0.001 : ℝ) ≤ ((1 : ℝ) - ((Numerics.«ga» («k» + (1 : ℕ))) / ((2 : ℝ) * (Numerics.«ag» «g»))))))))))))) ∧
  (∀ «l» : ℕ, «l» < (Numerics.«nl») → ((Numerics.«pg» «l») < (Numerics.«ng»))) ∧
  (∀ «i» : ℕ, «i» < (Numerics.«nm») → ((Numerics.«blk» «i») < (5 : ℕ))) ∧
  True
section
noncomputable section
namespace HF
open Real Finset QM Numerics
variable {p q : Pm}
def G6 (q : Pm) (z : S2) := exp (q 0-q 1*(z.1 0^2+z.1 1^2+z.1 2^2)-q 2*(z.2 0^2+z.2 1^2+z.2 2^2)+2*q 3*(z.1 0*z.2 0+z.1 1*z.2 1+z.1 2*z.2 2)
  +2*(q 4*z.1 0+q 5*z.1 1+q 6*z.1 2)+2*(q 7*z.2 0+q 8*z.2 1+q 9*z.2 2))
def I6 (q : Pm) := i6 (q 0) (q 1) (q 2) (q 3) (q 4) (q 5) (q 6) (q 7) (q 8) (q 9)
def Hal (q : Pm) : Pm := hal (q 0) (q 1) (q 2) (q 3) (q 4) (q 5) (q 6) (q 7) (q 8) (q 9)
def Sub (q : Pm) := 0 ≤ q 3 ∧ q 3 ≤ q 1 ∧ q 3 ≤ q 2
def Str (q : Pm) := 0 ≤ q 3 ∧ q 3 < q 1 ∧ q 3 < q 2
lemma Sub.add (h : Sub p) (k : Str q) : Str (p+q) := ⟨add_nonneg h.1 k.1, add_lt_add_of_le_of_lt h.2.1 k.2.1, add_lt_add_of_le_of_lt h.2.2 k.2.2⟩
lemma Str.add (h : Str p) (k : Str q) : Str (p+q) := Sub.add ⟨h.1, h.2.1.le, h.2.2.le⟩ k
def Sw (q : Pm) : Pm := fun c => q (sw c)
lemma Str.sw (h : Str p) : Str (Sw p) := ⟨h.1, h.2.2, h.2.1⟩
lemma G6_add (p q z) : G6 (p+q) z = G6 p z*G6 q z := by
  simp only [G6, ← exp_add, Pi.add_apply]; congr 1; ring
lemma G6_sw (p z) : G6 p z.swap = G6 (Sw p) z := by simp [G6, Sw, sw]; ring
lemma G6_ten (i j z) : G6 (ten i j) z = d i z.1*d j z.2 := by simp [G6, ten, d, G, ← exp_add]; ring
def mk5 (k a x y z : ℝ) : Pm := fun n => if n=0 then k else if n=1 then a else if n=2 then x else if n=3 then y else z
lemma Str.rapid (h : Str q) : Rapid (G6 q) := by
  have a := (G_trial (p := mk5 (q 0) (q 1-q 3) (q 4) (q 5) (q 6)) (sub_pos.2 h.2.1)).rapid
  --> a : Rapid (G (mk5 (q 0) (q 1 - q 3) (q 4) (q 5) (q 6)))
  have b := (G_trial (p := mk5 0 (q 2-q 3) (q 7) (q 8) (q 9)) (sub_pos.2 h.2.2)).rapid
  --> b : Rapid (G (mk5 0 (q 2 - q 3) (q 7) (q 8) (q 9)))
  refine (a.tensor b).mono (Continuous.measurable (by unfold G6; fun_prop)) fun z => ?_
  --> z : Space × Space
  --> ⊢ |G6 q z| ≤ G (mk5 (q 0) (q 1 - q 3) (q 4) (q 5) (q 6)) z.1 * G (mk5 0 (q 2 - q 3) (q 7) (q 8) (q 9)) z.2
  have : 0 ≤ q 3*((z.1 0-z.2 0)^2+(z.1 1-z.2 1)^2+(z.1 2-z.2 2)^2) := mul_nonneg h.1 (by positivity)
  simp [G6, G, ← exp_add, mk5]; linarith
lemma Str.hal (h : Str q) : 0 < Hal q 1 := by
  obtain ⟨a, b, c⟩ := h
  --> a : 0 ≤ q 3;  b : q 3 < q 1;  c : q 3 < q 2
  simp [Hal, Numerics.hal]; rw [div_lt_iff₀ (by linarith)]; /-> ⊢ q 3 * q 3 < q 2 * q 1 -/ nlinarith
lemma int_hal (h : Str q) : ∫ z, G6 q z = p32/(q 1*√(q 1))*I3 (Hal q) := by
  have a := h.1.trans_lt h.2.1
  --> a : 0 < q 1
  rw [← int_G h.hal, ← integral_const_mul]
  --> ⊢ ∫ (z : S2), G6 q z = ∫ (a : Space), p32 / (q 1 * √(q 1)) * G (Hal q) a
  refine (integral_prod_symm _ h.rapid.integrable).trans (icg fun y => ?_)
  --> y : Space  ⊢ ∫ (x : Space), G6 q (x, y) = p32 / (q 1 * √(q 1)) * G (Hal q) y
  refine (icg fun x => ?_).trans ((int_G (p := mk5 (q 0-q 2*(y 0^2+y 1^2+y 2^2)+2*(q 7*y 0+q 8*y 1+q 9*y 2)) (q 1) (q 4+q 3*y 0) (q 5+q 3*y 1) (q 6+q 3*y 2)) a).trans ?_)
  --> x : Space
  --> ⊢ G6 q (x, y) = G (mk5 (q 0 - q 2 * (y.ofLp 0 ^ 2 + y.ofLp 1 ^ 2 + y.ofLp 2 ^ 2) + 2 * (q 7 * y.ofLp 0 + q 8 * y.ofLp 1 + q 9 * y.ofLp 2)) (q 1) (q 4 + q 3 * y.ofLp 0) (q 5 + q 3 * y.ofLp 1) (q 6 + q 3 * y.ofLp 2)) x
  · simp [G6, G, mk5]; ring
  --> ⊢ I3 (mk5 (q 0 - q 2 * (y.ofLp 0 ^ 2 + y.ofLp 1 ^ 2 + y.ofLp 2 ^ 2) + 2 * (q 7 * y.ofLp 0 + q 8 * y.ofLp 1 + q 9 * y.ofLp 2)) (q 1) (q 4 + q 3 * y.ofLp 0) (q 5 + q 3 * y.ofLp 1) (q 6 + q 3 * y.ofLp 2)) = p32 / (q 1 * √(q 1)) * G (Hal q) y
  · rw [div_mul_eq_mul_div, I3, i3, G]; congr 3; simp [mk5, Hal, hal]; field_simp; /-> ⊢ (… + 2 * (y.ofLp 0 * q 7 + y.ofLp 1 * q 8 + y.ofLp 2 * q 9)) * q 1 + ((q 4 + y.ofLp 0 * q 3) ^ 2 + (q 5 + y.ofLp 1 * q 3) ^ 2 + (q 6 + y.ofLp 2 * q 3) ^ 2) = q 0 * q 1 + (q 4 ^ 2 + q 5 ^ 2 + q 6 ^ 2) - (y.ofLp 0 ^ 2 + y.ofLp 1 ^ 2 + y.ofLp 2 ^ 2) * (q 2 * q 1 - q 3 ^ 2) + 2 * (y.ofLp 0 * (q 7 * q 1 + q 4 * q 3) + y.ofLp 1 * (q 8 * q 1 + q 3 * q 5) + y.ofLp 2 * (q 9 * q 1 + q 3 * q 6)) -/ ring
lemma int_G6 (h : Str q) : ∫ z, G6 q z = π^3*I6 q := by
  have a := h.1.trans_lt h.2.1
  --> a : 0 < q 1
  have b := h.hal
  --> b : 0 < Hal q 1
  have e : q 1*q 2-q 3*q 3 = q 1*Hal q 1 := by simp [Hal, hal]; /-> ⊢ q 1 * q 2 - q 3 * q 3 = q 1 * (q 2 - q 3 * q 3 / q 1) -/ field_simp
  have k : π^3 = p32*p32 := by rw [p32, mul_mul_mul_comm, mul_self_sqrt pi_pos.le]; /-> ⊢ π ^ 3 = π * π * π -/ ring
  simp only [int_hal h, I6, i6, I3, i3, e, sqrt_mul a.le, k]
  --> ⊢ p32 / (q 1 * √(q 1)) * (p32 * rexp (Hal q 0 + (Hal q 2 * Hal q 2 + Hal q 3 * Hal q 3 + Hal q 4 * Hal q 4) / Hal q 1) / (Hal q 1 * √(Hal q 1))) = p32 * p32 * (rexp (q 0 + (q 2 * (q 4 * q 4 + q 5 * q 5 + q 6 * q 6) + q 1 * (q 7 * q 7 + q 8 * q 8 + q 9 * q 9) + (q 3 + q 3) * (q 4 * q 7 + q 5 * q 8 + q 6 * q 9)) / (q 1 * Hal q 1)) / (q 1 * Hal q 1 * (√(q 1) * √(Hal q 1))))
  have w (x y : ℝ) (h : x = y) : p32/(q 1*√(q 1))*(p32*exp x/(Hal q 1*√(Hal q 1))) = p32*p32*(exp y/(q 1*Hal q 1*(√(q 1)*√(Hal q 1)))) := by rw [h]; /-> ⊢ p32 / (q 1 * √(q 1)) * (p32 * rexp y / (Hal q 1 * √(Hal q 1))) = … -/ ring
  apply w
  --> ⊢ Hal q 0 + … = q 0 + …
  have e2 : q 2 = Hal q 1+q 3*q 3/q 1 := by simp [Hal, hal]
  clear e w; generalize Hal q 1 = t at *
  --> t : ℝ;  b : 0 < t;  e2 : q 2 = t + q 3 * q 3 / q 1  ⊢ Hal q 0 + … / t = q 0 + … / (q 1 * t)
  simp [Hal, hal, e2]; field_simp; /-> ⊢ q 1 * (q 0 * q 1 + (q 4 ^ 2 + q 5 ^ 2 + q 6 ^ 2)) * t + ((q 1 * q 7 + q 4 * q 3) ^ 2 + (q 1 * q 8 + q 5 * q 3) ^ 2 + (q 1 * q 9 + q 6 * q 3) ^ 2) = q 0 * q 1 ^ 2 * t + ((q 4 ^ 2 + q 5 ^ 2 + q 6 ^ 2) * (q 1 * t + q 3 ^ 2) + q 1 ^ 2 * (q 7 ^ 2 + q 8 ^ 2 + q 9 ^ 2) + q 1 * q 3 * (1 + 1) * (q 4 * q 7 + q 5 * q 8 + q 6 * q 9)) -/ ring
lemma int_GG6 (h : Str p) (k : Str q) : ∫ z, G6 p z*G6 q z = π^3*I6 (p+q) := by simp only [← G6_add, int_G6 (h.add k)]

/-! smoothing -/
def gs (a : ℝ) (x y : Space) := exp (-a*‖x-y‖^2)
lemma gs_le {a} (h : 0 ≤ a) (x y) : |gs a x y| ≤ 1 := by simp [gs]; positivity
def md (z : S2) : Space := (1/2:ℝ) • (z.1+z.2)
def heat (t : ℝ) (x y : Space) := (√(π/t)^3)⁻¹*gs t x y
lemma heat_rapid {t} (h : 0 < t) (x) : Rapid (heat t x) := by unfold heat gs; /-> ⊢ Rapid fun y => (√(π / t) ^ 3)⁻¹ * rexp (-t * ‖x - y‖ ^ 2) -/ exact Trial.rapid (by fun_prop (disch := positivity))
lemma heat_nn (t x y) : 0 ≤ heat t x y := by unfold heat gs; /-> ⊢ 0 ≤ (√(π / t) ^ 3)⁻¹ * rexp (-t * ‖x - y‖ ^ 2) -/ positivity
lemma den_pos (t k) : 0 < den t k := lt_max_of_lt_right (by norm_num)
def dz (t : ℝ) (k : ℕ) (x : Space) := gs (ga k/den t k) x (gX k)
lemma dz_G (t k x) : G (fun c => NP k c/den t k) x = dz t k x := by
  simp only [G, dz, gs, nsq]; congr 1; simp [NP, gX]; /-> ⊢ -(ga k * (gx k 0 ^ 2 + gx k 1 ^ 2 + gx k 2 ^ 2)) / den t k - ga k / den t k * (x.ofLp 0 ^ 2 + x.ofLp 1 ^ 2 + x.ofLp 2 ^ 2) + 2 * (ga k * gx k 0 / den t k * x.ofLp 0 + ga k * gx k 1 / den t k * x.ofLp 1 + ga k * gx k 2 / den t k * x.ofLp 2) = -(ga k / den t k * ((x.ofLp 0 - gx k 0) ^ 2 + (x.ofLp 1 - gx k 1) ^ 2 + (x.ofLp 2 - gx k 2) ^ 2)) -/ ring
@[fun_prop] lemma dz_slow (t k) : Slow (dz t k) := .of_bounded (by unfold dz gs; fun_prop) 1 fun _ => gs_le (div_nonneg (ga_nn _) (den_pos _ _).le) _ _
lemma int_dz {t k} (h : 0 < t) (hk : 0.001 ≤ 1-ga k/t) (x) : dam t k*∫ z, dz t k z*heat t x z = d k x := by
  have p := den_pos t k
  --> p : 0 < den t k
  have := hermiteGauss_gaussian (l := 0) (P := x) (C := gX k) h (div_nonneg (ga_nn k) p.le)
  --> this : ∫ (x_1 : Space), rexp (-(ga k / den t k) * ‖x_1 - gX k‖ ^ 2) * hermiteGauss t 0 (x - x_1) = √(π / (t + ga k / den t k)) ^ 3 * hermiteGauss (t * (ga k / den t k) / (t + ga k / den t k)) 0 (x - gX k)
  have e : t+ga k/den t k = t/den t k := by
    field_simp; rw [den, max_eq_left hk]; field_simp; /-> ⊢ t - ga k + ga k = t -/ ring
  simp only [hermiteGauss_zero, e] at this
  --> this : ∫ (x_1 : Space), … * rexp (-t * ‖x - x_1‖ ^ 2) = √(π / (t / den t k)) ^ 3 * rexp (-(t * (ga k / den t k) / (t / den t k)) * ‖x - gX k‖ ^ 2)
  simp only [heat, mul_left_comm (dz _ _ _), integral_const_mul]
  --> ⊢ dam t k * ((√(π / t) ^ 3)⁻¹ * ∫ (a : Space), dz t k a * gs t x a) = d k x
  simp only [dz, gs, this, d, G_NP, dam]
  --> ⊢ 1 / √(den t k) ^ 3 * ((√(π / t) ^ 3)⁻¹ * (√(π / (t / den t k)) ^ 3 * rexp (-(t * (ga k / den t k) / (t / den t k)) * ‖x - gX k‖ ^ 2))) = rexp (-ga k * ‖x - gX k‖ ^ 2)
  rw [← mul_div_assoc, div_div_div_cancel_right₀ p.ne', mul_div_cancel_left₀ _ h.ne', ← div_mul, sqrt_mul' _ p.le]; /-> ⊢ 1 / √(den t k) ^ 3 * ((√(π / t) ^ 3)⁻¹ * ((√(π / t) * √(den t k)) ^ 3 * rexp (-ga k * ‖x - gX k‖ ^ 2))) = rexp (-ga k * ‖x - gX k‖ ^ 2) -/ field_simp
lemma int_heat {t} (h : 0 < t) (x) : ∫ z, heat t x z = 1 := by
  have := int_dz (k := 0) h (by norm_num [ga]) x
  --> this : dam t 0 * ∫ (z : Space), dz t 0 z * heat t x z = d 0 x
  norm_num [dam, den, ga, dz, gs] at this; /-> this : ∫ (z : Space), heat t x z = 1 -/ exact this
lemma heat_mul {a} (h : 0 < a) (x y z) : √(π/a)^3*(heat (2*a) x z*heat (2*a) y z) = gs a x y*heat (4*a) (md (x,y)) z := by
  have e : gs (2*a) x z*gs (2*a) y z = gs a x y*gs (4*a) (md (x,y)) z := by
    simp only [gs, ← exp_add, nsq]; congr 1; simp [md]; ring
  have k : √(π/(2*a))*√(π/(2*a)) = √(π/a)*√(π/(4*a)) := by
    rw [← sqrt_mul (by positivity), ← sqrt_mul (by positivity)]; congr 1; /-> ⊢ π / (2 * a) * (π / (2 * a)) = π / a * (π / (4 * a)) -/ ring
  simp only [heat]; rw [mul_mul_mul_comm, e, ← mul_inv, ← mul_pow, k]; /-> ⊢ √(π / a) ^ 3 * (((√(π / a) * √(π / (4 * a))) ^ 3)⁻¹ * (gs a x y * gs (4 * a) (md (x, y)) z)) = gs a x y * ((√(π / (4 * a)) ^ 3)⁻¹ * gs (4 * a) (md (x, y)) z) -/ field_simp
lemma ag_pos (g) : 0 < ag g := exp_pos _
def Wz (g : ℕ) (z : Space) := ∑ t ∈ range (nt g), zc g t*dz (4*ag g) (wi g t) z
def Wm (g : ℕ) (x : Space) := ∑ t ∈ range (nt g), wc g t*d (wi g t) x
@[fun_prop] lemma Wz_slow (g) : Slow (Wz g) := by unfold Wz; /-> ⊢ Slow fun z => ∑ t ∈ range (nt g), zc g t * dz (4 * ag g) (wi g t) z -/ fun_prop
@[fun_prop] lemma Wm_slow (g) : Slow (Wm g) := by unfold Wm; /-> ⊢ Slow fun x => ∑ t ∈ range (nt g), wc g t * d (wi g t) x -/ fun_prop
def GO (g : ℕ) := ∀ t < nt g, 0.001 ≤ 1-ga (wi g t)/(4*ag g)
lemma int_W {g} (h : GO g) (e x) : ∫ z, (Wz g z+e)*heat (4*ag g) x z = Wm g x+e := by
  have p : 0 < 4*ag g := by linarith [ag_pos g]
  have := heat_rapid p x
  --> this : Rapid (heat (4 * ag g) x)
  simp only [add_mul]; rw [integral_add (by fun_prop) (by fun_prop), integral_const_mul, int_heat p, mul_one]
  --> ⊢ (∫ (a : Space), Wz g a * heat (4 * ag g) x a) + e = Wm g x + e
  unfold Wz; rw [isum _ _ _ _ (by intros; fun_prop)]; congr 1
  --> ⊢ ∑ i ∈ range (nt g), zc g i * ∫ (x_1 : Space), dz (4 * ag g) (wi g i) x_1 * heat (4 * ag g) x x_1 = Wm g x
  refine sum_congr rfl fun t ht => ?_
  --> t : ℕ;  ht : t ∈ range (nt g)
  --> ⊢ zc g t * ∫ (x_1 : Space), dz (4 * ag g) (wi g t) x_1 * heat (4 * ag g) x x_1 = wc g t * d (wi g t) x
  rw [mem_range] at ht; /-> ht : t < nt g -/ rw [zc, if_pos ht, mul_assoc, int_dz p (h t ht)]
def wk (g : ℕ) (e : ℝ) (z : S2) := (Wm g (md z)+e)*gs (ag g) z.1 z.2
@[fun_prop] lemma wk_slow (g e) : Slow (wk g e) := by
  have : Slow fun z : S2 => gs (ag g) z.1 z.2 := .of_bounded (by unfold gs; fun_prop) 1 fun _ => gs_le (ag_pos g).le _ _
  unfold wk Wm md; /-> ⊢ Slow fun z => (∑ t ∈ range (nt g), wc g t * d (wi g t) ((1 / 2) • (z.1 + z.2)) + e) * gs (ag g) z.1 z.2 -/ exact Slow.mul (Tempered.slow (by fun_prop)) this
lemma wk_int {g} (h : GO g) (e x y) : wk g e (x,y) = hf g*∫ z, (Wz g z+e)*(heat (2*ag g) x z*heat (2*ag g) y z) := by
  rw [wk, ← int_W h, ← integral_mul_const, ← integral_const_mul]
  --> ⊢ ∫ (a : Space), (Wz g a + e) * heat (4 * ag g) (md (x, y)) a * gs (ag g) (x, y).1 (x, y).2 = ∫ (a : Space), hf g * ((Wz g a + e) * (heat (2 * ag g) x a * heat (2 * ag g) y a))
  exact icg fun z => by rw [mul_left_comm, hf, heat_mul (ag_pos g)]; /-> z : Space  ⊢ (Wz g z + e) * heat (4 * ag g) (md (x, y)) z * gs (ag g) (x, y).1 (x, y).2 = (Wz g z + e) * (gs (ag g) x y * heat (4 * ag g) (md (x, y)) z) -/ ring
lemma hf_pos (g) : 0 < hf g := by have := ag_pos g; unfold hf; /-> this : 0 < ag g  ⊢ 0 < √(π / ag g) ^ 3 -/ positivity
def RR (g : ℕ) (z : S2) := (Wm g z.1+Wm g z.2)/2+weta g-wk g 0 z
@[fun_prop] lemma RR_slow (g) : Slow (RR g) := by unfold RR; /-> ⊢ Slow fun z => (Wm g z.1 + Wm g z.2) / 2 + weta g - wk g 0 z -/ fun_prop
lemma RR_sw (g z) : RR g z.swap = RR g z := by simp only [RR, wk, md, gs, Prod.swap, add_comm z.2, norm_sub_rev z.2]; /-> ⊢ (Wm g z.2 + Wm g z.1) / 2 + weta g - (Wm g ((1 / 2) • (z.1 + z.2)) + 0) * rexp (-ag g * ‖z.1 - z.2‖ ^ 2) = (Wm g z.1 + Wm g z.2) / 2 + weta g - (Wm g ((1 / 2) • (z.1 + z.2)) + 0) * rexp (-ag g * ‖z.1 - z.2‖ ^ 2) -/ ring
lemma RR_nn {g} (h : GO g) (w : ∀ z, wlo g ≤ Wz g z) (z) : 0 ≤ RR g z := by
  obtain ⟨x, y⟩ := z
  --> x y : Space  ⊢ 0 ≤ RR g (x, y)
  have p : 0 < 2*ag g := by linarith [ag_pos g]
  have a := heat_rapid p x; have b := heat_rapid p y
  --> a : Rapid (heat (2 * ag g) x);  b : Rapid (heat (2 * ag g) y)
  have : wk g (weta g) (x,y)*2 ≤ wk g (weta g) (x,x)+wk g (weta g) (y,y) := by
    simp only [wk_int h]; rw [← mul_add, mul_assoc, ← integral_mul_const, ← integral_add (by fun_prop) (by fun_prop)]
    --> ⊢ hf g * ∫ (a : Space), (Wz g a + weta g) * (heat (2 * ag g) x a * heat (2 * ag g) y a) * 2 ≤ hf g * ∫ (a : Space), (Wz g a + weta g) * (heat (2 * ag g) x a * heat (2 * ag g) x a) + (Wz g a + weta g) * (heat (2 * ag g) y a * heat (2 * ag g) y a)
    refine mul_le_mul_of_nonneg_left (integral_mono (by fun_prop) (by fun_prop) fun z => ?_) (hf_pos g).le
    --> z : Space
    --> ⊢ (Wz g z + weta g) * (heat (2 * ag g) x z * heat (2 * ag g) y z) * 2 ≤ (Wz g z + weta g) * (heat (2 * ag g) x z * heat (2 * ag g) x z) + (Wz g z + weta g) * (heat (2 * ag g) y z * heat (2 * ag g) y z)
    have k : -wlo g ≤ weta g := le_max_right _ _
    have := mul_nonneg (show 0 ≤ Wz g z+weta g by linarith [w z]) (sq_nonneg (heat (2*ag g) x z-heat (2*ag g) y z))
    --> this : 0 ≤ (Wz g z + weta g) * (heat (2 * ag g) x z - heat (2 * ag g) y z) ^ 2
    linarith
  have m (x) : md (x,x) = x := by simp only [md]; /-> ⊢ (1 / 2) • (x + x) = x -/ module
  have k : 0 ≤ weta g*gs (ag g) x y := mul_nonneg (le_max_left _ _) (exp_pos _).le
  have o (x) : gs (ag g) x x = 1 := by simp [gs]
  simp only [RR, wk, m, o] at *; /-> this : (Wm g (md (x, y)) + weta g) * gs (ag g) x y * 2 ≤ (Wm g x + weta g) * 1 + (Wm g y + weta g) * 1;  m o : ∀ (x : Space), True  ⊢ 0 ≤ (Wm g x + Wm g y) / 2 + weta g - (Wm g (md (x, y)) + 0) * gs (ag g) x y -/ linarith

/-! Hartree -/
lemma fub {X} [MeasureSpace X] [SFinite (volume : Measure X)] {r : X → ℝ} (hr : Integrable r) {m : X → Space} (hm : Measurable m) {t} (h : 0 < t)
    {W : Space → ℝ} (hW : Measurable W) (hb : ∃ C, ∀ z, |W z| ≤ C) :
    Integrable (fun z => W z*∫ x, heat t (m x) z*r x) ∧ ∫ z, W z*∫ x, heat t (m x) z*r x = ∫ x, (∫ z, W z*heat t (m x) z)*r x := by
  obtain ⟨C, hC⟩ := hb
  --> C : ℝ;  hC : ∀ (z : Space), |W z| ≤ C
  have i : Integrable (fun p : X × Space => heat t (m p.1) p.2*r p.1) (volume.prod volume) := by
    refine (integrable_prod_iff ((Measurable.aestronglyMeasurable (by unfold heat gs; fun_prop)).fun_mul hr.1.comp_fst)).2 ⟨.of_forall fun x => (heat_rapid h (m x)).integrable.mul_const (r x), ?_⟩
    --> ⊢ Integrable (fun x => ∫ (y : Space), ‖heat t (m (x, y).1) (x, y).2 * r (x, y).1‖) volume
    simpa [abs_of_nonneg (heat_nn _ _ _), integral_mul_const, int_heat h] using hr.abs
  have j := i.bdd_mul (c := C) (f := fun p => W p.2) (hW.comp measurable_snd).aestronglyMeasurable (.of_forall fun p => hC _)
  --> j : Integrable (fun x => W x.2 * (heat t (m x.1) x.2 * r x.1)) (volume.prod volume)
  refine ⟨by simpa only [integral_const_mul] using j.integral_prod_right, ?_⟩
  --> ⊢ ∫ (z : Space), W z * ∫ (x : X), heat t (m x) z * r x = ∫ (x : X), (∫ (z : Space), W z * heat t (m x) z) * r x
  simp only [← integral_const_mul, ← integral_mul_const, mul_assoc]
  --> ⊢ ∫ (z : Space) (a : X), W z * (heat t (m a) z * r a) = ∫ (x : X) (a : Space), W a * (heat t (m x) a * r x)
  exact (integral_integral_swap j).symm
lemma dz_bd (n : ℕ) (c : ℕ → ℝ) (t) (k : ℕ → ℕ) (z) : |∑ i ∈ range n, c i*dz t (k i) z| ≤ ∑ i ∈ range n, |c i| :=
  (abs_sum_le_sum_abs _ _).trans (sum_le_sum fun i _ => by
    --> ⊢ |c i * dz t (k i) z| ≤ |c i|
    rw [abs_mul]; /-> ⊢ |c i| * |dz t (k i) z| ≤ |c i| -/ exact mul_le_of_le_one_right (abs_nonneg _) (gs_le (div_nonneg (ga_nn _) (den_pos _ _).le) _ _))
def dot3 (V ρ : Space → ℝ) := ∫ x, V x*ρ x
def VH (g : ℕ) (x : Space) := ∑ k ∈ range m1, hf g*hps g k*b k x
@[fun_prop] lemma VH_r (g) : Slow (VH g) := by unfold VH; /-> ⊢ Slow fun x => ∑ k ∈ range m1, hf g * hps g k * b k x -/ exact Rapid.slow (by fun_prop)
lemma hartree {g} (h : GO g) (w : ∀ z, wlo g ≤ Wz g z) (he : 0 < wlo g+we g) (hk : ∀ k < m1, hps g k = 0 ∨ 0.001 ≤ 1-ga (k+1)/(2*ag g)) {ρ : Space → ℝ} (hρ : Rapid ρ) :
    (∫ x, VH g x*ρ x)-hC g ≤ (∫ z : S2, wk g (we g) z*(ρ z.1*ρ z.2))/2 := by
  have p := ag_pos g
  --> p : 0 < ag g
  have p2 : 0 < 2*ag g := by linarith
  let n := fun z => ∫ x, heat (2*ag g) x z*ρ x
  let ψ := fun z => ∑ k ∈ range m1, hps g k*dam (2*ag g) (k+1)*dz (2*ag g) (k+1) z
  let θ := fun z => ∑ k ∈ range m1, hth g k*b k z
  let E := fun N z => ∑ k ∈ range m1 ×ˢ range N, hc g k.2 k.1*G (hp g k.2 k.1) z
  have pp (t k) : 0 < hp g t k 1 := by
    have := BP_pos k; have := NP_nn (wi g t); have := den_pos (4*ag g) (wi g t); have := den_pos (2*ag g) (k+1)
    --> this✝² : 0 < BP k 1;  this✝¹ : 0 ≤ NP (wi g t) 1;  this✝ : 0 < den (4 * ag g) (wi g t)
    --> this : 0 < den (2 * ag g) (k + 1)
    unfold hp zp; /-> ⊢ 0 < if t < nt g + 1 then (if t < nt g then NP (wi g t) 1 / den (4 * ag g) (wi g t) else 0) + BP k 1 else BP k 1 / den (2 * ag g) (k + 1) -/ split_ifs <;> positivity
  have rG (t k) := (G_trial (pp t k)).rapid
  --> rG : ∀ (t k : ℕ), Rapid (G (hp g t k))
  have rE (N) : Rapid (E N) := Rapid.sum _ fun _ _ => (rG _ _).const_mul _
  have rθ : Rapid θ := by unfold θ; /-> ⊢ Rapid fun z => ∑ k ∈ range m1, hth g k * b k z -/ fun_prop
  have e1 (z) : E (nt g+1) z = -((Wz g z-wlo g)*θ z) := by
    have : Wz g z-wlo g = ∑ t ∈ range (nt g+1), zc g t*G (zp g t) z := by
      rw [sum_range_succ, sub_eq_add_neg]; congr 1
      --> ⊢ Wz g z = ∑ x ∈ range (nt g), zc g x * G (zp g x) z
      · refine sum_congr rfl fun t ht => ?_
        --> t : ℕ;  ht : t ∈ range (nt g)  ⊢ zc g t * dz (4 * ag g) (wi g t) z = zc g t * G (zp g t) z
        rw [← dz_G]; /-> ⊢ zc g t * G (fun c => NP (wi g t) c / den (4 * ag g) (wi g t)) z = zc g t * G (zp g t) z -/ simp only [G, zp, if_pos (mem_range.1 ht)]
      --> ⊢ -wlo g = zc g (nt g) * G (zp g (nt g)) z
      · simp [zc, zp, G]
    simp only [this, E, θ, sum_mul_sum, sum_product_right, ← sum_neg_distrib]
    --> ⊢ ∑ x ∈ range (nt g + 1), ∑ x_1 ∈ range m1, hc g x x_1 * G (hp g x x_1) z = ∑ x ∈ range (nt g + 1), ∑ x_1 ∈ range m1, -(zc g x * G (zp g x) z * (hth g x_1 * b x_1 z))
    refine sum_congr rfl fun t ht => sum_congr rfl fun k _ => ?_
    --> t : ℕ;  ht : t ∈ range (nt g + 1);  k : ℕ;  x✝ : k ∈ range m1
    --> ⊢ hc g t k * G (hp g t k) z = -(zc g t * G (zp g t) z * (hth g k * b k z))
    rw [mem_range] at ht
    --> ht : t < nt g + 1
    rw [show hp g t k = zp g t+BP k from funext fun c => if_pos ht, G_add, hc, if_pos ht, b]; /-> ⊢ -zc g t * hth g k * (G (zp g t) z * G (BP k) z) = -(zc g t * G (zp g t) z * (hth g k * G (BP k) z)) -/ ring
  have e2 (z) : E (nt g+2) z = E (nt g+1) z+ψ z := by
    simp only [E, sum_product_right]; rw [sum_range_succ]; congr 1
    --> ⊢ ∑ x ∈ range m1, hc g (nt g + 1) x * G (hp g (nt g + 1) x) z = ψ z
    simp only [ψ, ← dz_G, G, hc, hp, lt_irrefl, if_false, BP]
  have i1 : ∫ z, E (nt g+2) z*E (nt g+2) z = hE g := by
    simp only [E]; rw [integral_sum_mul_sum _ _ _ _ fun _ _ _ _ => ((rG _ _).mul_slow (rG _ _).slow).integrable]
    --> ⊢ ∑ i ∈ range m1 ×ˢ range (nt g + 2), ∑ j ∈ range m1 ×ˢ range (nt g + 2), (hc g i.2 i.1 * ∫ (x : Space), G (hp g i.2 i.1) x * G (hp g j.2 j.1) x) * hc g j.2 j.1 = hE g
    simp only [int_GG (pp _ _) (pp _ _), sum_product, mul_right_comm _ (I3 _)]; /-> ⊢ ∑ x ∈ range m1, ∑ x_1 ∈ range (nt g + 2), ∑ x_2 ∈ range m1, ∑ x_3 ∈ range (nt g + 2), hc g x_1 x * hc g x_3 x_2 * I3 (hp g x_1 x + hp g x_3 x_2) = hE g -/ rfl
  have i2 : ∫ z, E (nt g+1) z*θ z = -hT g := by
    simp only [E, θ]; rw [integral_sum_mul_sum _ _ _ _ fun _ _ _ _ => ((rG _ _).mul_slow (b_rapid _).slow).integrable]
    --> ⊢ ∑ i ∈ range m1 ×ˢ range (nt g + 1), ∑ j ∈ range m1, (hc g i.2 i.1 * ∫ (x : Space), G (hp g i.2 i.1) x * b j x) * hth g j = -hT g
    simp only [b, int_GG (pp _ _) (BP_pos _), sum_product, mul_right_comm _ (I3 _), hT, neg_mul, sum_neg_distrib, neg_neg]; /-> ⊢ ∑ x ∈ range m1, ∑ x_1 ∈ range (nt g + 1), ∑ x_2 ∈ range m1, hc g x_1 x * hth g x_2 * I3 (hp g x_1 x + BP x_2) = ∑ x ∈ range m1, ∑ x_1 ∈ range (nt g + 1), ∑ x_2 ∈ range m1, hc g x_1 x * hth g x_2 * i3 (hp g x_1 x 0 + BP x_2 0) (hp g x_1 x 1 + BP x_2 1) (hp g x_1 x 2 + BP x_2 2) (hp g x_1 x 3 + BP x_2 3) (hp g x_1 x 4 + BP x_2 4) -/ rfl
  obtain ⟨a1, a2⟩ := fub hρ.integrable (m := fun x => x) measurable_id p2 (W := ψ) (Slow.measurable (by unfold ψ; fun_prop)) ⟨_, dz_bd _ _ _ _⟩
  --> a1 : Integrable (fun z => ψ z * ∫ (x : Space), heat (2 * ag g) x z * ρ x) volume
  --> a2 : ∫ (z : Space), ψ z * ∫ (x : Space), heat (2 * ag g) x z * ρ x = ∫ (x : Space), (∫ (z : Space), ψ z * heat (2 * ag g) x z) * ρ x
  have a3 : ∫ x, VH g x*ρ x = hf g*∫ z, ψ z*n z := by
    rw [a2, ← integral_const_mul]; refine icg fun x => ?_
    --> x : Space  ⊢ VH g x * ρ x = hf g * ((∫ (z : Space), ψ z * heat (2 * ag g) x z) * ρ x)
    have := heat_rapid p2 x
    --> this : Rapid (heat (2 * ag g) x)
    rw [← mul_assoc]; congr 1; simp only [ψ]; rw [isum _ _ _ _ (by intros; fun_prop), mul_sum]
    --> ⊢ VH g x = ∑ i ∈ range m1, hf g * (hps g i * dam (2 * ag g) (i + 1) * ∫ (x_1 : Space), dz (2 * ag g) (i + 1) x_1 * heat (2 * ag g) x x_1)
    refine sum_congr rfl fun k m => ?_
    --> k : ℕ;  m : k ∈ range m1
    --> ⊢ hf g * hps g k * b k x = hf g * (hps g k * dam (2 * ag g) (k + 1) * ∫ (x_1 : Space), dz (2 * ag g) (k + 1) x_1 * heat (2 * ag g) x x_1)
    rcases hk k (mem_range.1 m) with e | e
    --> e : hps g k = 0
    · simp [e]
    --> e : 1e-3 ≤ 1 - ga (k + 1) / (2 * ag g)
    · simp only [mul_assoc, int_dz p2 e, d_succ]
  have sg : Slow fun z : S2 => gs (ag g) z.1 z.2 := .of_bounded (by unfold gs; fun_prop) 1 fun _ => gs_le p.le _ _
  obtain ⟨b1, b2⟩ := fub (r := fun z : S2 => gs (ag g) z.1 z.2*(ρ z.1*ρ z.2)) (Rapid.slow_mul (hρ.tensor hρ) sg).integrable (m := md) (by unfold md; fun_prop) (t := 4*ag g) (by linarith) (W := fun z => Wz g z+we g)
    (Slow.measurable (by fun_prop)) ⟨_, fun z => (abs_add_le _ _).trans (add_le_add (dz_bd _ _ _ _ z) le_rfl)⟩
  --> b1 : Integrable (fun z => (Wz g z + we g) * ∫ (x : S2), heat (4 * ag g) (md x) z * (gs (ag g) x.1 x.2 * (ρ x.1 * ρ x.2))) volume
  --> b2 : ∫ (z : Space), (Wz g z + we g) * ∫ (x : S2), heat (4 * ag g) (md x) z * (gs (ag g) x.1 x.2 * (ρ x.1 * ρ x.2)) = ∫ (x : S2), (∫ (z : Space), (Wz g z + we g) * heat (4 * ag g) (md x) z) * (gs (ag g) x.1 x.2 * (ρ x.1 * ρ x.2))
  have b3 (z) : ∫ x : S2, heat (4*ag g) (md x) z*(gs (ag g) x.1 x.2*(ρ x.1*ρ x.2)) = hf g*(n z*n z) := by
    simp only [n]; rw [← iprod, ← integral_const_mul]
    --> ⊢ … = ∫ (a : S2), hf g * (heat (2 * ag g) a.1 z * ρ a.1 * (heat (2 * ag g) a.2 z * ρ a.2))
    exact icg fun x => by unfold hf; /-> x : S2  ⊢ … = √(π / ag g) ^ 3 * (heat (2 * ag g) x.1 z * ρ x.1 * (heat (2 * ag g) x.2 z * ρ x.2)) -/ linear_combination -(ρ x.1*ρ x.2)*heat_mul p x.1 x.2 z
  simp only [b3, int_W h] at b1 b2
  --> b1 : Integrable (fun z => (Wz g z + we g) * (hf g * (n z * n z))) volume
  --> b2 : ∫ (z : Space), (Wz g z + we g) * (hf g * (n z * n z)) = ∫ (x : S2), (Wm g (md x) + we g) * …
  simp only [wk, mul_assoc _ (gs _ _ _)]
  --> ⊢ … ≤ (∫ (z : S2), (Wm g (md z) + we g) * (gs (ag g) z.1 z.2 * (ρ z.1 * ρ z.2))) / 2
  have a1 : Integrable fun z => ψ z*n z := a1
  rw [← b2, a3]
  --> ⊢ (hf g * ∫ (z : Space), ψ z * n z) - hC g ≤ (∫ (z : Space), (Wz g z + we g) * (hf g * (n z * n z))) / 2
  clear_value E θ ψ n
  have j1 : Integrable fun z => E (nt g+1) z*θ z := by fun_prop
  have j2 : Integrable fun z => E (nt g+2) z*E (nt g+2) z/(wlo g+we g) := by fun_prop
  have : ∫ z, hf g*(2*(ψ z*n z)+E (nt g+1) z*θ z-E (nt g+2) z*E (nt g+2) z/(wlo g+we g)) ≤ ∫ z, (Wz g z+we g)*(hf g*(n z*n z)) := by
    refine integral_mono ((((a1.const_mul 2).add j1).sub j2).const_mul _) b1 fun z => ?_
    --> z : Space
    --> ⊢ hf g * (2 * (ψ z * n z) + E (nt g + 1) z * θ z - E (nt g + 2) z * E (nt g + 2) z / (wlo g + we g)) ≤ (Wz g z + we g) * (hf g * (n z * n z))
    dsimp only; rw [mul_left_comm _ (hf g)]; refine mul_le_mul_of_nonneg_left ?_ (hf_pos g).le
    --> ⊢ … - … ≤ (Wz g z + we g) * (n z * n z)
    have : 2*E (nt g+2) z*n z-(wlo g+we g)*n z^2 ≤ E (nt g+2) z*E (nt g+2) z/(wlo g+we g) := by
      rw [le_div_iff₀ he]; /-> ⊢ (2 * E (nt g + 2) z * n z - (wlo g + we g) * n z ^ 2) * (wlo g + we g) ≤ E (nt g + 2) z * E (nt g + 2) z -/ linarith [sq_nonneg (E (nt g+2) z-(wlo g+we g)*n z)]
    grw [← this]; rw [e2, e1]; /-> ⊢ 2 * (ψ z * n z) + -((Wz g z - wlo g) * θ z) * θ z - (2 * (-((Wz g z - wlo g) * θ z) + ψ z) * n z - (wlo g + we g) * n z ^ 2) ≤ (Wz g z + we g) * (n z * n z) -/ linarith [mul_nonneg (sub_nonneg.2 (w z)) (sq_nonneg (n z-θ z))]
  rw [integral_const_mul, integral_sub (by exact (a1.const_mul 2).add j1) j2, integral_add (a1.const_mul 2) j1, integral_const_mul, integral_div, i1, i2] at this
  --> this : hf g * ((2 * ∫ (a : Space), ψ a * n a) + -hT g - hE g / (wlo g + we g)) ≤ …
  unfold hC; /-> ⊢ (hf g * ∫ (z : Space), ψ z * n z) - hf g * (hT g + hE g / (wlo g + we g)) / 2 ≤ … -/ linarith
end HF
end
end

-- Module Ex
section
noncomputable section
namespace HF
open Real Finset QM Numerics
lemma RR_eq (g z) : RR g z = ∑ u ∈ range (nt g*3+1), rc g u*G6 (rq g u) z := by
  have m (a i) : G6 (mid a i) z = d i (md z)*gs a z.1 z.2 := by
    simp only [G6, d, G, gs, nsq, ← exp_add]; congr 1; simp [mid, md]; ring
  have := sum_range_div_mod (nt g) 3 fun t v => (if v=2 then -wc g t else wc g t/2)*G6 (if v=2 then mid (ag g) (wi g t) else if v=0 then ten (wi g t) 0 else ten 0 (wi g t)) z
  --> this : ∑ p ∈ range (nt g * 3), (if p % 3 = 2 then -wc g (p / 3) else wc g (p / 3) / 2) * G6 (if p % 3 = 2 then mid (ag g) (wi g (p / 3)) else if p % 3 = 0 then ten (wi g (p / 3)) 0 else ten 0 (wi g (p / 3))) z = ∑ i ∈ range (nt g), ∑ j ∈ range 3, (if j = 2 then -wc g i else wc g i / 2) * G6 (if j = 2 then mid (ag g) (wi g i) else if j = 0 then ten (wi g i) 0 else ten 0 (wi g i)) z
  rw [sum_range_succ, RR, add_sub_right_comm]; congr 1
  --> ⊢ (Wm g z.1 + Wm g z.2) / 2 - wk g 0 z = ∑ x ∈ range (nt g * 3), rc g x * G6 (rq g x) z
  · refine Eq.trans ?_ (this.symm.trans (sum_congr rfl fun u hu => ?_))
    --> ⊢ … = ∑ i ∈ range (nt g), ∑ j ∈ range 3, (if j = 2 then -wc g i else wc g i / 2) * G6 (if j = 2 then mid (ag g) (wi g i) else if j = 0 then ten (wi g i) 0 else ten 0 (wi g i)) z
    · simp only [wk, Wm, add_zero, ← sum_add_distrib, sum_div, sum_mul, ← sum_sub_distrib]
      --> ⊢ ∑ x ∈ range (nt g), ((wc g x * d (wi g x) z.1 + wc g x * d (wi g x) z.2) / 2 - wc g x * d (wi g x) (md z) * gs (ag g) z.1 z.2) = …
      refine sum_congr rfl fun t _ => ?_
      --> t : ℕ;  x✝ : t ∈ range (nt g)
      --> ⊢ (wc g t * d (wi g t) z.1 + wc g t * d (wi g t) z.2) / 2 - wc g t * d (wi g t) (md z) * gs (ag g) z.1 z.2 = ∑ j ∈ range 3, (if j = 2 then -wc g t else wc g t / 2) * G6 (if j = 2 then mid (ag g) (wi g t) else if j = 0 then ten (wi g t) 0 else ten 0 (wi g t)) z
      simp [sum_range_succ, m, G6_ten]; /-> ⊢ … = wc g t / 2 * d (wi g t) z.1 + wc g t / 2 * d (wi g t) z.2 + -(wc g t * (d (wi g t) (md z) * gs (ag g) z.1 z.2)) -/ ring
    --> u : ℕ;  hu : u ∈ range (nt g * 3)
    --> ⊢ (if u % 3 = 2 then -wc g (u / 3) else wc g (u / 3) / 2) * G6 (if u % 3 = 2 then mid (ag g) (wi g (u / 3)) else if u % 3 = 0 then ten (wi g (u / 3)) 0 else ten 0 (wi g (u / 3))) z = rc g u * G6 (rq g u) z
    · unfold rc rq; simp only [if_pos (mem_range.1 hu)]; /-> ⊢ … = (if u % 3 = 2 then -wc g (u / 3) else wc g (u / 3) / 2) * G6 (fun c => if u % 3 = 2 then mid (ag g) (wi g (u / 3)) c else if u % 3 = 0 then ten (wi g (u / 3)) 0 c else ten 0 (wi g (u / 3)) c) z -/ split_ifs <;> rfl
  --> ⊢ weta g = rc g (nt g * 3) * G6 (rq g (nt g * 3)) z
  · simp [rc, rq, G6]
lemma rq_sub {g} (h : GO g) (u) : Sub (rq g u) := by
  unfold rq; split_ifs with k
  --> k : u < nt g * 3;  h✝ : u % 3 = 2  ⊢ Sub fun c => mid (ag g) (wi g (u / 3)) c
  · have a := h (u/3) (by omega)
    --> a : 1e-3 ≤ 1 - ga (wi g (u / 3)) / (4 * ag g)
    have := (div_le_one (by linarith [ag_pos g])).1 (show ga (wi g (u/3))/(4*ag g) ≤ 1 by linarith)
    --> this : ga (wi g (u / 3)) ≤ 4 * ag g
    have := ga_nn (wi g (u/3))
    --> this : 0 ≤ ga (wi g (u / 3))
    simp [Sub, mid, NP1]; /-> ⊢ ga (wi g (u / 3)) / 4 ≤ ag g ∧ ag g ≤ ag g + ga (wi g (u / 3)) / 4 + ga (wi g (u / 3)) / 4 -/ constructor <;> linarith
  --> k : u < nt g * 3;  h✝¹ : ¬u % 3 = 2;  h✝ : u % 3 = 0  ⊢ Sub fun c => ten (wi g (u / 3)) 0 c
  all_goals simp [Sub, ten, NP_nn]
lemma ten_str (i j) : Str (ten (i+1) (j+1)) := ⟨le_rfl, ga_pos i, ga_pos j⟩
lemma bq_str (l) : Str (bq l) := ten_str _ _
lemma kq_str {l} (h : GO (pg l)) (u) : Str (kq l u) := (rq_sub h u).add (bq_str l)
def SG (q : Pm) (z : S2) := (G6 q z+G6 (Sw q) z)/2
lemma SG_sw (q z) : SG q z.swap = SG q z := by simp only [SG, ← G6_sw, Prod.swap_swap, add_comm]
lemma SG_r {q} (h : Str q) : Rapid (SG q) := (h.rapid.add h.sw.rapid).div_const 2
lemma int_SG {q} (h : Str q) {F : S2 → ℝ} (hF : Rapid F) (s : ∀ z, F z.swap = F z) : ∫ z, SG q z*F z = ∫ z, G6 q z*F z := by
  have : ∫ z : S2, G6 q z.swap*F z.swap = ∫ z, G6 q z*F z := integral_prod_swap fun z => G6 q z*F z
  simp only [s, G6_sw] at this
  --> this : ∫ (z : S2), G6 (Sw q) z * F z = ∫ (z : S2), G6 q z * F z
  simp only [SG, div_mul_eq_mul_div, add_mul, integral_div]
  --> ⊢ (∫ (a : S2), G6 q a * F a + G6 (Sw q) a * F a) / 2 = ∫ (z : S2), G6 q z * F z
  rw [integral_add (h.rapid.mul_slow hF.slow).integrable (h.sw.rapid.mul_slow hF.slow).integrable, this]; /-> ⊢ ((∫ (a : S2), G6 q a * F a) + ∫ (z : S2), G6 q z * F z) / 2 = ∫ (z : S2), G6 q z * F z -/ ring
lemma int_SS {p q} (h : Str p) (k : Str q) : ∫ z, SG p z*SG q z = π^3*(I6 (p+q)+I6 (p+Sw q))/2 := by
  rw [int_SG h (SG_r k) (SG_sw q)]
  --> ⊢ ∫ (z : S2), G6 p z * SG q z = π ^ 3 * (I6 (p + q) + I6 (p + Sw q)) / 2
  simp only [SG, ← mul_div_assoc, mul_add, integral_div]
  --> ⊢ (∫ (a : S2), G6 p a * G6 q a + G6 p a * G6 (Sw q) a) / 2 = (π ^ 3 * I6 (p + q) + π ^ 3 * I6 (p + Sw q)) / 2
  rw [integral_add (h.rapid.mul_slow k.rapid.slow).integrable (h.rapid.mul_slow k.sw.rapid.slow).integrable, int_GG6 h k, int_GG6 h k.sw]
def Bl (l : ℕ) (z : S2) := SG (bq l) z
def Kl (l : ℕ) (z : S2) := RR (pg l) z*Bl l z
@[fun_prop] lemma Bl_r (l) : Rapid (Bl l) := SG_r (bq_str l)
@[fun_prop] lemma Kl_r (l) : Rapid (Kl l) := by unfold Kl; /-> ⊢ Rapid fun z => RR (pg l) z * Bl l z -/ fun_prop
lemma Kl_int {l} (h : GO (pg l)) {F} (hF : Rapid F) : ∫ z, Kl l z*F z = ∑ u ∈ range (nq l), rc (pg l) u*∫ z, SG (kq l u) z*F z := by
  rw [← isum _ _ _ _ fun u _ => ((SG_r (kq_str h u)).mul_slow hF.slow).integrable]
  --> ⊢ ∫ (z : S2), Kl l z * F z = ∫ (x : S2), (∑ i ∈ range (nq l), rc (pg l) i * SG (kq l i) x) * F x
  refine icg fun z => congrArg (·*F z) ?_
  --> z : S2  ⊢ Kl l z = ∑ i ∈ range (nq l), rc (pg l) i * SG (kq l i) z
  trans (RR (pg l) z*G6 (bq l) z+RR (pg l) z.swap*G6 (bq l) z.swap)/2
  --> ⊢ Kl l z = (RR (pg l) z * G6 (bq l) z + RR (pg l) (Prod.swap z) * G6 (bq l) (Prod.swap z)) / 2
  · rw [RR_sw, G6_sw, Kl, Bl, SG]; /-> ⊢ RR (pg l) z * ((G6 (bq l) z + G6 (Sw (bq l)) z) / 2) = (RR (pg l) z * G6 (bq l) z + RR (pg l) z * G6 (Sw (bq l)) z) / 2 -/ ring
  --> ⊢ (RR (pg l) z * G6 (bq l) z + RR (pg l) (Prod.swap z) * G6 (bq l) (Prod.swap z)) / 2 = …
  simp only [RR_eq, sum_mul, ← sum_add_distrib, sum_div, SG, ← G6_sw]
  --> ⊢ ∑ i ∈ range (nt (pg l) * 3 + 1), (rc (pg l) i * G6 (rq (pg l) i) z * G6 (bq l) z + rc (pg l) i * G6 (rq (pg l) i) (Prod.swap z) * G6 (bq l) (Prod.swap z)) / 2 = ∑ x ∈ range (nq l), rc (pg l) x * ((G6 (kq l x) z + G6 (kq l x) (Prod.swap z)) / 2)
  refine sum_congr rfl fun u _ => ?_
  --> u : ℕ;  x✝ : u ∈ range (nq l)
  --> ⊢ (rc (pg l) u * G6 (rq (pg l) u) z * G6 (bq l) z + rc (pg l) u * G6 (rq (pg l) u) (Prod.swap z) * G6 (bq l) (Prod.swap z)) / 2 = rc (pg l) u * ((G6 (kq l u) z + G6 (kq l u) (Prod.swap z)) / 2)
  rw [show kq l u = rq (pg l) u+bq l from rfl, G6_add, G6_add]; /-> ⊢ … = rc (pg l) u * ((G6 (rq (pg l) u) z * G6 (bq l) z + G6 (rq (pg l) u) (Prod.swap z) * G6 (bq l) (Prod.swap z)) / 2) -/ ring
lemma int_KB {l n} (h : GO (pg l)) (e : pg l = pg n) : ∫ z, Kl l z*Bl n z = KB l n := by
  rw [Kl_int h (Bl_r n), KB, if_pos e, mul_sum, sum_div]
  refine sum_congr rfl fun u _ => ?_
  --> u : ℕ;  x✝ : u ∈ range (nq l)  ⊢ (long)
  simp only [Bl, int_SS (kq_str h u) (bq_str n), I6, Pi.add_apply, Sw]; ring
lemma int_KK {l n} (h : GO (pg l)) (k : GO (pg n)) (e : n ≤ l ∧ lb l = lb n) : ∫ z, Kl l z*Kl n z = KK0 l n := by
  rw [Kl_int h (Kl_r n), KK0, if_pos e, mul_sum, sum_div]
  refine sum_congr rfl fun u _ => ?_
  --> u : ℕ;  x✝ : u ∈ range (nq l)  ⊢ (long)
  rw [icomm, Kl_int k (SG_r (kq_str h u)), mul_sum, mul_sum, sum_div]
  refine sum_congr rfl fun v _ => ?_
  --> v : ℕ;  x✝ : v ∈ range (nq n)  ⊢ (long)
  rw [icomm]
  simp only [int_SS (kq_str h u) (kq_str k v), I6, Pi.add_apply, Sw]; ring
def F (i : ℕ) (x : Space) := b (fi i) x
@[fun_prop] lemma F_t (i) : Trial (F i) := b_trial _
@[fun_prop] lemma F_r (i) : Rapid (F i) := b_rapid _
lemma int_FF (i j) : ∫ x, F i x*F j x = FS i j := int_bb _ _
lemma FS_s (i j) : FS i j = FS j i := by simp only [← int_FF, mul_comm]
lemma Md_s (s i j) : Md s i j = Md s j i := by simp only [Md, eq_comm, add_comm]
def TF (i j : ℕ) (z : S2) := F i z.1*F j z.2
@[fun_prop] lemma TF_r (i j) : Rapid (TF i j) := (F_r i).tensor (F_r j)
def Mb (s c i j : ℕ) := if blk i = c then Md s i j else 0
lemma Mb_s (s c i j) : Mb s c i j = Mb s c j i := by unfold Mb Md; /-> ⊢ (if blk i = c then if blk i = blk j then kd i j + kd j i else 0 else 0) = if blk j = c then if blk j = blk i then kd j i + kd i j else 0 else 0 -/ grind
def Kt (s c : ℕ) (z : S2) := ∑ i ∈ range nm, ∑ j ∈ range nm, Mb s c i j*TF i j z
@[fun_prop] lemma Kt_r (s c) : Rapid (Kt s c) := by unfold Kt; /-> ⊢ Rapid fun z => ∑ i ∈ range nm, ∑ j ∈ range nm, Mb s c i j * TF i j z -/ fun_prop
lemma Kt_sw (s c z) : Kt s c z.swap = Kt s c z := by
  unfold Kt; rw [sum_comm]; congr! 2; rw [Mb_s]; simp only [TF, Prod.swap]; /-> a✝¹ : x✝¹ ∈ range nm;  a✝ : x✝ ∈ range nm  ⊢ Mb s c x✝¹ x✝ * (F x✝ z.2 * F x✝¹ z.1) = Mb s c x✝¹ x✝ * (F x✝¹ z.1 * F x✝ z.2) -/ ring
lemma Kt_int (s c) {H} (h : Rapid H) : ∫ z, Kt s c z*H z = ∑ i ∈ range nm, ∑ j ∈ range nm, Mb s c i j*∫ z, TF i j z*H z := by
  simp only [Kt, ← sum_product']; /-> ⊢ ∫ (z : S2), (∑ x ∈ range nm ×ˢ range nm, Mb s c x.1 x.2 * TF x.1 x.2 z) * H z = ∑ x ∈ range nm ×ˢ range nm, Mb s c x.1 x.2 * ∫ (z : S2), TF x.1 x.2 z * H z -/ exact isum _ _ _ _ fun _ _ => ((TF_r _ _).mul_slow h.slow).integrable
lemma int_MM (s c) : ∫ z, Kt s c z*Kt s c z = eM s c := by
  have t (i j k l) : ∫ z, TF i j z*TF k l z = FS i k*FS j l := by
    simp only [← int_FF, ← iprod, TF]; /-> ⊢ ∫ (z : S2), F i z.1 * F j z.2 * (F k z.1 * F l z.2) = ∫ (z : S2), F i z.1 * F k z.1 * (F j z.2 * F l z.2) -/ exact icg fun _ => by ring
  simp only [Kt_int s c (Kt_r s c), icomm (TF _ _) (Kt s c), Kt_int s c (TF_r _ _), t, eM]
  --> ⊢ ∑ x ∈ range nm, ∑ x_1 ∈ range nm, Mb s c x x_1 * ∑ x_2 ∈ range nm, ∑ x_3 ∈ range nm, Mb s c x_2 x_3 * (FS x_2 x * FS x_3 x_1) = ∑ i ∈ range nm, ∑ j ∈ range nm, if blk i = c ∧ blk j = c then MS s i j * MS s j i else 0
  refine sum_congr rfl fun i _ => ?_
  --> i : ℕ;  x✝ : i ∈ range nm
  --> ⊢ ∑ x ∈ range nm, Mb s c i x * ∑ x_1 ∈ range nm, ∑ x_2 ∈ range nm, Mb s c x_1 x_2 * (FS x_1 i * FS x_2 x) = …
  trans ∑ k ∈ range nm, (∑ j ∈ range nm, Mb s c i j*FS j k)*∑ l ∈ range nm, Mb s c k l*FS l i
  --> ⊢ … = ∑ k ∈ range nm, (∑ j ∈ range nm, Mb s c i j * FS j k) * ∑ l ∈ range nm, Mb s c k l * FS l i
  · simp only [sum_mul_sum]; rw [sum_comm]; refine sum_congr rfl fun j _ => ?_
    --> j : ℕ;  x✝ : j ∈ range nm
    --> ⊢ Mb s c i j * ∑ x ∈ range nm, ∑ x_1 ∈ range nm, Mb s c x x_1 * (FS x i * FS x_1 j) = ∑ x ∈ range nm, ∑ j_1 ∈ range nm, Mb s c i j * FS j x * (Mb s c x j_1 * FS j_1 i)
    rw [sum_comm]; simp only [mul_sum]; refine sum_congr rfl fun k _ => sum_congr rfl fun l _ => ?_
    --> k : ℕ;  x✝¹ : k ∈ range nm;  l : ℕ;  x✝ : l ∈ range nm
    --> ⊢ Mb s c i j * (Mb s c l k * (FS l i * FS k j)) = Mb s c i j * FS j k * (Mb s c k l * FS l i)
    rw [Mb_s s c l k, FS_s k j]; /-> ⊢ Mb s c i j * (Mb s c k l * (FS l i * FS j k)) = Mb s c i j * FS j k * (Mb s c k l * FS l i) -/ ring
  --> ⊢ ∑ k ∈ range nm, (∑ j ∈ range nm, Mb s c i j * FS j k) * ∑ l ∈ range nm, Mb s c k l * FS l i = …
  refine sum_congr rfl fun k _ => ?_
  --> k : ℕ;  x✝ : k ∈ range nm  ⊢ … = if blk i = c ∧ blk k = c then MS s i k * MS s k i else 0
  by_cases a : blk i = c <;> by_cases b : blk k = c <;> simp [Mb, MS, a, b]
lemma int_TG {q} (h : Str q) (i j) : ∫ z, TF i j z*G6 q z = p32/((q 1+FP i 1)*√(q 1+FP i 1))*I3 (Hal (q+ten (fi i+1) 0)+FP j) := by
  refine (icg fun z => ?_).trans ((int_hal (h.add (ten_str (fi i) (fi j)))).trans ?_)
  --> z : S2  ⊢ TF i j z * G6 q z = G6 (q + ten (fi i + 1) (fi j + 1)) z
  · rw [G6_add, G6_ten, mul_comm]; /-> ⊢ G6 q z * TF i j z = G6 q z * (d (fi i + 1) z.1 * d (fi j + 1) z.2) -/ rfl
  --> ⊢ p32 / ((q + ten (fi i + 1) (fi j + 1)) 1 * √((q + ten (fi i + 1) (fi j + 1)) 1)) * I3 (Hal (q + ten (fi i + 1) (fi j + 1))) = …
  · congr 1; unfold I3; /-> ⊢ i3 (Hal (q + ten (fi i + 1) (fi j + 1)) 0) (Hal (q + ten (fi i + 1) (fi j + 1)) 1) (Hal (q + ten (fi i + 1) (fi j + 1)) 2) (Hal (q + ten (fi i + 1) (fi j + 1)) 3) (Hal (q + ten (fi i + 1) (fi j + 1)) 4) = i3 ((Hal (q + ten (fi i + 1) 0) + FP j) 0) ((Hal (q + ten (fi i + 1) 0) + FP j) 1) ((Hal (q + ten (fi i + 1) 0) + FP j) 2) ((Hal (q + ten (fi i + 1) 0) + FP j) 3) ((Hal (q + ten (fi i + 1) 0) + FP j) 4) -/ congr 1 <;> (simp [Hal, hal, ten, FP, BP]; ring)
lemma PR_eq {l} (h : GO (pg l)) : PR l = pc 0 l*(∫ z, Kl l z*Kt 0 (lb l) z)+pc 1 l*∫ z, Kl l z*Kt 1 (lb l) z := by
  have e (s) : ∫ z, Kl l z*Kt s (lb l) z = ∑ i ∈ range nm, ∑ j ∈ range nm, Mb s (lb l) i j*∑ u ∈ range (nq l), rc (pg l) u*∫ z, TF i j z*G6 (kq l u) z := by
    simp only [Kl_int h (Kt_r _ _), int_SG (kq_str h _) (Kt_r _ _) (Kt_sw _ _), icomm (G6 _) (Kt _ _), Kt_int _ _ (kq_str h _).rapid, mul_sum]
    --> ⊢ ∑ x ∈ range (nq l), ∑ x_1 ∈ range nm, ∑ i ∈ range nm, rc (pg l) x * (Mb s (lb l) x_1 i * ∫ (z : S2), TF x_1 i z * G6 (kq l x) z) = ∑ x ∈ range nm, ∑ x_1 ∈ range nm, ∑ i ∈ range (nq l), Mb s (lb l) x x_1 * (rc (pg l) i * ∫ (z : S2), TF x x_1 z * G6 (kq l i) z)
    rw [sum_comm]; refine sum_congr rfl fun i _ => ?_
    --> i : ℕ;  x✝ : i ∈ range nm
    --> ⊢ ∑ x ∈ range (nq l), ∑ i_1 ∈ range nm, rc (pg l) x * (Mb s (lb l) i i_1 * ∫ (z : S2), TF i i_1 z * G6 (kq l x) z) = ∑ x ∈ range nm, ∑ i_1 ∈ range (nq l), Mb s (lb l) i x * (rc (pg l) i_1 * ∫ (z : S2), TF i x z * G6 (kq l i_1) z)
    rw [sum_comm]; congr! 2; /-> a✝¹ : x✝¹ ∈ range nm;  a✝ : x✝ ∈ range (nq l)  ⊢ rc (pg l) x✝ * (Mb s (lb l) i x✝¹ * ∫ (z : S2), TF i x✝¹ z * G6 (kq l x✝) z) = Mb s (lb l) i x✝¹ * (rc (pg l) x✝ * ∫ (z : S2), TF i x✝¹ z * G6 (kq l x✝) z) -/ ring
  rw [e, e, mul_sum, mul_sum, ← sum_add_distrib]; unfold PR; dsimp only
  refine sum_congr rfl fun i _ => ?_
  --> i : ℕ;  x✝ : i ∈ range nm  ⊢ (long)
  by_cases a : blk i = lb l
  swap; /-> a : ¬blk i = lb l  ⊢ (long) -/ simp [Mb, a]
  --> a : blk i = lb l  ⊢ (long)
  rw [if_pos a, mul_sum, mul_sum, ← sum_add_distrib]; refine sum_congr rfl fun j _ => ?_
  --> j : ℕ;  x✝ : j ∈ range nm  ⊢ (long)
  by_cases b : blk j = lb l
  swap; /-> b : ¬blk j = lb l  ⊢ (long) -/ simp [Mb, Md, a, b, Ne.symm b]
  --> b : blk j = lb l  ⊢ (long)
  simp only [if_pos b, Mb, if_pos a]; rw [← mul_assoc, ← mul_assoc, ← add_mul]; congr 1
  refine sum_congr rfl fun u _ => ?_
  --> u : ℕ;  x✝ : u ∈ range (nq l)  ⊢ (long)
  rw [int_TG (kq_str h u)]; split_ifs with k
  --> k : u % 3 = 2  ⊢ (long)
  · rw [mul_one, mul_assoc]; rfl
  --> k : ¬u % 3 = 2  ⊢ (long)
  · have : kq l u 3 = 0 := by simp [kq, rq, k, bq, ten]
    rw [mul_assoc, mul_assoc]; congr 2
    simp [I3, i3, Hal, hal, this, ten, exp_add]; ring
def Kb (s c : ℕ) (z : S2) := ∑ l ∈ range nl, (if lb l = c then pc s l else 0)*Kl l z
@[fun_prop] lemma Kb_r (s c) : Rapid (Kb s c) := Rapid.sum _ fun _ _ => (Kl_r _).const_mul _
lemma eB_eq (h : ∀ l < nl, GO (pg l)) (c) : eB c = (∫ z, (Kb 0 c z-Kt 0 c z)^2)+∫ z, (Kb 1 c z-Kt 1 c z)^2 := by
  have k (s) : ∫ z, Kb s c z*Kb s c z = eK s c := by
    unfold Kb; rw [integral_sum_mul_sum _ _ _ _ (by intros; /-> a✝¹ : i✝ ∈ range nl;  a✝ : j✝ ∈ range nl  ⊢ Integrable (fun x => Kl i✝ x * Kl j✝ x) volume -/ fun_prop)]
    --> ⊢ (∑ i ∈ range nl, ∑ j ∈ range nl, ((if lb i = c then pc s i else 0) * ∫ (x : S2), Kl i x * Kl j x) * if lb j = c then pc s j else 0) = eK s c
    refine sum_congr rfl fun l hl => sum_congr rfl fun n hn => ?_
    --> l : ℕ;  hl : l ∈ range nl;  n : ℕ;  hn : n ∈ range nl
    --> ⊢ (((if lb l = c then pc s l else 0) * ∫ (x : S2), Kl l x * Kl n x) * if lb n = c then pc s n else 0) = if lb l = c ∧ lb n = c then pc s l * pc s n * if n ≤ l then KK0 l n else KK0 n l else 0
    rw [mem_range] at hl hn
    --> hl : l < nl;  hn : n < nl
    by_cases a : lb l = c <;> by_cases b : lb n = c <;> simp only [a, b, if_true, if_false, and_true, and_false, mul_zero, zero_mul]
    --> a : lb l = c;  b : lb n = c
    --> ⊢ (pc s l * ∫ (x : S2), Kl l x * Kl n x) * pc s n = pc s l * pc s n * if n ≤ l then KK0 l n else KK0 n l
    split_ifs
    --> h✝ : n ≤ l  ⊢ (pc s l * ∫ (x : S2), Kl l x * Kl n x) * pc s n = pc s l * pc s n * KK0 l n
    · rw [int_KK (h l hl) (h n hn) (by omega)]; /-> ⊢ pc s l * KK0 l n * pc s n = pc s l * pc s n * KK0 l n -/ ring
    --> h✝ : ¬n ≤ l  ⊢ (pc s l * ∫ (x : S2), Kl l x * Kl n x) * pc s n = pc s l * pc s n * KK0 n l
    · rw [icomm, int_KK (h n hn) (h l hl) (by omega)]; /-> ⊢ pc s l * KK0 n l * pc s n = pc s l * pc s n * KK0 n l -/ ring
  have e (s) : ∫ z, (Kb s c z-Kt s c z)^2 = eK s c-2*(∫ z, Kb s c z*Kt s c z)+eM s c := by
    rw [← k, ← int_MM, ← integral_const_mul, ← integral_sub (by fun_prop) (by fun_prop), ← integral_add (by fun_prop) (by fun_prop)]
    --> ⊢ … = ∫ (a : S2), Kb s c a * Kb s c a - 2 * (Kb s c a * Kt s c a) + Kt s c a * Kt s c a
    exact icg fun _ => by ring
  have : (∑ l ∈ range nl, if lb l = c then PR l else 0) = (∫ z, Kb 0 c z*Kt 0 c z)+∫ z, Kb 1 c z*Kt 1 c z := by
    unfold Kb; rw [isum _ _ _ _ (by intros; fun_prop), isum _ _ _ _ (by intros; fun_prop), ← sum_add_distrib]
    --> ⊢ … = ∑ x ∈ range nl, (((if lb x = c then pc 0 x else 0) * ∫ (x_1 : S2), Kl x x_1 * Kt 0 c x_1) + (if lb x = c then pc 1 x else 0) * ∫ (x_1 : S2), Kl x x_1 * Kt 1 c x_1)
    refine sum_congr rfl fun l hl => ?_
    --> l : ℕ;  hl : l ∈ range nl
    --> ⊢ (if lb l = c then PR l else 0) = ((if lb l = c then pc 0 l else 0) * ∫ (x : S2), Kl l x * Kt 0 c x) + (if lb l = c then pc 1 l else 0) * ∫ (x : S2), Kl l x * Kt 1 c x
    split_ifs with a
    --> a : lb l = c
    --> ⊢ PR l = (pc 0 l * ∫ (x : S2), Kl l x * Kt 0 c x) + pc 1 l * ∫ (x : S2), Kl l x * Kt 1 c x
    · rw [PR_eq (h l (mem_range.1 hl)), a]
    --> a : ¬lb l = c  ⊢ 0 = (0 * ∫ (x : S2), Kl l x * Kt 0 c x) + 0 * ∫ (x : S2), Kl l x * Kt 1 c x
    · simp
  rw [e, e, eB, this]; /-> ⊢ eK 0 c + eK 1 c - 2 * ((∫ (z : S2), Kb 0 c z * Kt 0 c z) + ∫ (z : S2), Kb 1 c z * Kt 1 c z) + (eM 0 c + eM 1 c) = (eK 0 c - 2 * ∫ (z : S2), Kb 0 c z * Kt 0 c z) + eM 0 c + ((eK 1 c - 2 * ∫ (z : S2), Kb 1 c z * Kt 1 c z) + eM 1 c) -/ ring
lemma exch (H : Two.Facts) (w : ∀ g < ng, ∀ z, wlo g ≤ Wz g z) (s) {γ : S2 → ℝ} (hγ : Rapid γ) :
    (∑ i ∈ range nm, ∑ j ∈ range nm, Md s i j*∫ z, TF i j z*γ z)-(∑ g ∈ range ng, cB s g)/2
     -∑ c ∈ range 5, ((∫ z, (Kb s c z-Kt s c z)^2)/(2*exp (leta c))+exp (leta c)*(∫ z, γ z^2)/2) ≤ (∑ g ∈ range ng, ∫ z, RR g z*γ z^2)/2 := by
  obtain ⟨h1, h2, h3, -⟩ := H
  --> h1 : ∀ g < ng, 0 < wlo g + we g ∧ 0 ≤ we g ∧ gb g < 5 ∧ sg g < nsc ∧ (∀ t < nt g, 1e-3 ≤ 1 - ga (wi g t) / (4 * ag g) ∧ wi g t < m1 + 1) ∧ ∀ k < m1, hps g k = 0 ∨ 1e-3 ≤ 1 - ga (k + 1) / (2 * ag g)
  --> h2 : ∀ l < nl, pg l < ng;  h3 : ∀ i < nm, blk i < 5
  have go (g hg) : GO g := fun t ht => ((h1 g hg).2.2.2.2.1 t ht).1
  have A : ∀ g ∈ range ng, 2*(∑ l ∈ range nl, (if pg l = g then pc s l else 0)*∫ z, Kl l z*γ z)-cB s g ≤ ∫ z, RR g z*γ z^2 := by
    intro g hg; rw [mem_range] at hg
    --> g : ℕ;  hg : g < ng
    let P := fun z => ∑ l ∈ range nl, (if pg l = g then pc s l else 0)*Bl l z
    have rP : Rapid P := Rapid.sum _ fun _ _ => (Bl_r _).const_mul _
    have e (z) : ∑ l ∈ range nl, (if pg l = g then pc s l else 0)*Kl l z = RR g z*P z := by
      simp only [P, mul_sum]; congr! 1; unfold Kl; /-> a✝ : x✝ ∈ range nl  ⊢ (if pg x✝ = g then pc s x✝ else 0) * (RR (pg x✝) z * Bl x✝ z) = RR g z * ((if pg x✝ = g then pc s x✝ else 0) * Bl x✝ z) -/ grind
    have c : cB s g = ∫ z, RR g z*P z*P z := by
      simp only [← e]; simp only [P]; rw [integral_sum_mul_sum _ _ _ _ (by intros; /-> a✝¹ : i✝ ∈ range nl;  a✝ : j✝ ∈ range nl  ⊢ Integrable (fun x => Kl i✝ x * Bl j✝ x) volume -/ fun_prop)]
      --> ⊢ cB s g = ∑ i ∈ range nl, ∑ j ∈ range nl, ((if pg i = g then pc s i else 0) * ∫ (x : S2), Kl i x * Bl j x) * if pg j = g then pc s j else 0
      refine sum_congr rfl fun l _ => sum_congr rfl fun n _ => ?_
      --> l : ℕ;  x✝¹ : l ∈ range nl;  n : ℕ;  x✝ : n ∈ range nl
      --> ⊢ (if pg l = g ∧ pg n = g then pc s l * pc s n * KB l n else 0) = ((if pg l = g then pc s l else 0) * ∫ (x : S2), Kl l x * Bl n x) * if pg n = g then pc s n else 0
      by_cases a : pg l = g <;> by_cases b : pg n = g <;> simp only [a, b, if_true, if_false, and_true, and_false, mul_zero, zero_mul]
      --> a : pg l = g;  b : pg n = g
      --> ⊢ pc s l * pc s n * KB l n = (pc s l * ∫ (x : S2), Kl l x * Bl n x) * pc s n
      rw [int_KB (a ▸ go g hg) (by omega)]; /-> ⊢ pc s l * pc s n * KB l n = pc s l * KB l n * pc s n -/ ring
    clear_value P
    rw [← isum _ _ _ _ (by intros; fun_prop), c]; simp only [e]
    --> ⊢ (2 * ∫ (x : S2), RR g x * P x * γ x) - ∫ (z : S2), RR g z * P z * P z ≤ ∫ (z : S2), RR g z * γ z ^ 2
    rw [← integral_const_mul, ← integral_sub (by fun_prop) (by fun_prop)]
    --> ⊢ ∫ (a : S2), 2 * (RR g a * P a * γ a) - RR g a * P a * P a ≤ ∫ (z : S2), RR g z * γ z ^ 2
    exact integral_mono (by fun_prop) (by fun_prop) fun z => by linarith [mul_nonneg (RR_nn (go g hg) (w g hg) z) (sq_nonneg (γ z-P z))]
  have B : ∀ c ∈ range 5, (∫ z, Kt s c z*γ z)-((∫ z, (Kb s c z-Kt s c z)^2)/(2*exp (leta c))+exp (leta c)*(∫ z, γ z^2)/2) ≤ ∫ z, Kb s c z*γ z := by
    intro c _
    --> c : ℕ;  a✝ : c ∈ range 5
    have p := exp_pos (leta c); generalize exp (leta c) = t at *
    --> t : ℝ;  p : 0 < t
    --> ⊢ (∫ (z : S2), Kt s c z * γ z) - (… / (2 * t) + (t * ∫ (z : S2), γ z ^ 2) / 2) ≤ ∫ (z : S2), Kb s c z * γ z
    rw [← integral_const_mul, ← integral_div, ← integral_div, ← integral_add (by fun_prop) (by fun_prop), ← integral_sub (by fun_prop) (by fun_prop)]
    --> ⊢ ∫ (a : S2), Kt s c a * γ a - ((Kb s c a - Kt s c a) ^ 2 / (2 * t) + t * γ a ^ 2 / 2) ≤ ∫ (z : S2), Kb s c z * γ z
    refine integral_mono (by fun_prop) (by fun_prop) fun z => ?_
    --> z : S2  ⊢ Kt s c z * γ z - ((Kb s c z - Kt s c z) ^ 2 / (2 * t) + t * γ z ^ 2 / 2) ≤ Kb s c z * γ z
    dsimp only; field_simp; /-> ⊢ Kt s c z * γ z * 2 * t - ((Kb s c z - Kt s c z) ^ 2 + γ z ^ 2 * t ^ 2) ≤ γ z * Kb s c z * 2 * t -/ linarith [sq_nonneg (Kb s c z-Kt s c z+t*γ z)]
  have A := sum_le_sum A; have B := sum_le_sum B
  --> A : ∑ i ∈ range ng, ((2 * ∑ l ∈ range nl, (if pg l = i then pc s l else 0) * ∫ (z : S2), Kl l z * γ z) - cB s i) ≤ ∑ i ∈ range ng, ∫ (z : S2), RR i z * γ z ^ 2
  --> B : ∑ i ∈ range 5, ((∫ (z : S2), Kt s i z * γ z) - ((∫ (z : S2), (Kb s i z - Kt s i z) ^ 2) / (2 * rexp (leta i)) + (rexp (leta i) * ∫ (z : S2), γ z ^ 2) / 2)) ≤ ∑ i ∈ range 5, ∫ (z : S2), Kb s i z * γ z
  rw [sum_sub_distrib] at A B; rw [← mul_sum] at A
  --> A : (2 * ∑ i ∈ range ng, …) - ∑ x ∈ range ng, cB s x ≤ …
  --> B : (∑ x ∈ range 5, ∫ (z : S2), Kt s x z * γ z) - ∑ x ∈ range 5, ((∫ (z : S2), (Kb s x z - Kt s x z) ^ 2) / (2 * rexp (leta x)) + (rexp (leta x) * ∫ (z : S2), γ z ^ 2) / 2) ≤ …
  have C : ∑ c ∈ range 5, ∫ z, Kb s c z*γ z = ∑ g ∈ range ng, ∑ l ∈ range nl, (if pg l = g then pc s l else 0)*∫ z, Kl l z*γ z := by
    simp only [Kb, isum _ _ Kl γ fun _ _ => ((Kl_r _).mul_slow hγ.slow).integrable]
    --> ⊢ ∑ c ∈ range 5, ∑ i ∈ range nl, (if lb i = c then pc s i else 0) * ∫ (x : S2), Kl i x * γ x = …
    rw [sum_comm, sum_comm (s := range ng)]; refine sum_congr rfl fun l hl => ?_
    --> l : ℕ;  hl : l ∈ range nl
    --> ⊢ ∑ x ∈ range 5, (if lb l = x then pc s l else 0) * ∫ (x : S2), Kl l x * γ x = ∑ x ∈ range ng, (if pg l = x then pc s l else 0) * ∫ (z : S2), Kl l z * γ z
    have a := h2 l (mem_range.1 hl); have b : lb l < 5 := (h1 _ a).2.2.1; /-> a : pg l < ng -/ simp [a, b]
  have D : ∑ c ∈ range 5, ∫ z, Kt s c z*γ z = ∑ i ∈ range nm, ∑ j ∈ range nm, Md s i j*∫ z, TF i j z*γ z := by
    simp only [Kt_int _ _ hγ]; rw [sum_comm]; refine sum_congr rfl fun i hi => ?_
    --> i : ℕ;  hi : i ∈ range nm
    --> ⊢ ∑ x ∈ range 5, ∑ j ∈ range nm, Mb s x i j * ∫ (z : S2), TF i j z * γ z = …
    rw [sum_comm]; /-> ⊢ ∑ y ∈ range nm, ∑ x ∈ range 5, Mb s x i y * ∫ (z : S2), TF i y z * γ z = … -/ simp [Mb, h3 i (mem_range.1 hi)]
  linarith
end HF
end
end

-- Module Chk
def Chk.Facts : Prop :=
  (∀ «n» : ℕ, «n» < (Numerics.«nn») → ((((Numerics.«tax» «n») = (3 : ℕ)) ∧ ((Numerics.«leaf» «n») = (0 : ℕ))) ∨ ((«n» < (Numerics.«tl» «n»)) ∧ ((«n» < (Numerics.«tr» «n»)) ∧ (((Numerics.«tl» «n») < (Numerics.«nn»)) ∧ (((Numerics.«tr» «n») < (Numerics.«nn»)) ∧ … (the rest restates the numerics in Lean)
section
noncomputable section
namespace HF
open Real Finset QM Numerics
lemma qlo_le {a A l h x : ℝ} (ha : 0 ≤ a) (hx : x ∈ Set.Icc l h) : qlo a A l h ≤ a*(x-A)^2 := by
  rw [qlo, ← sq_abs (x-A)]; gcongr
  --> ⊢ max 0 (max (l - A) (A - h)) ≤ |x - A|
  exact max_le (abs_nonneg _) (max_le (by linarith [hx.1, le_abs_self (x-A)]) (by linarith [hx.2, neg_le_abs (x-A)]))
lemma cur_nn {c a q} (ha : 0 ≤ a) : 0 ≤ cur c a q := by
  have : 0 ≤ 4*max q 1.5-2 := by linarith [le_max_right q 1.5]
  unfold cur; /-> ⊢ 0 ≤ a * (max c 0 * ((4 * max q 1.5 - 2) * rexp (-max q 1.5)) + max (-c) 0 * (2 * rexp (-q))) -/ positivity
lemma cur_le {c a q r : ℝ} (ha : 0 ≤ a) (h : q ≤ r) (hr : 0 ≤ r) : a*(c*((4*r-2)*exp (-r))) ≤ cur c a q := by
  refine mul_le_mul_of_nonneg_left ?_ ha
  --> ⊢ c * ((4 * r - 2) * rexp (-r)) ≤ max c 0 * ((4 * max q 1.5 - 2) * rexp (-max q 1.5)) + max (-c) 0 * (2 * rexp (-q))
  rcases le_total 0 c with k | k
  --> k : 0 ≤ c
  · rw [max_eq_left k, max_eq_right (neg_nonpos.2 k), zero_mul, add_zero]; refine mul_le_mul_of_nonneg_left ?_ k
    --> ⊢ (4 * r - 2) * rexp (-r) ≤ (4 * max q 1.5 - 2) * rexp (-max q 1.5)
    rw [show -max q 1.5 = (r-max q 1.5)+-r by ring, exp_add, ← mul_assoc]; gcongr
    --> ⊢ 4 * r - 2 ≤ (4 * max q 1.5 - 2) * rexp (r - max q 1.5)
    have := add_one_le_exp (r-max q 1.5)
    --> this : r - max q 1.5 + 1 ≤ rexp (r - max q 1.5)
    rcases max_cases q 1.5 with ⟨e, f⟩ | ⟨e, f⟩ <;> rw [e] at this ⊢ <;> nlinarith
  --> k : c ≤ 0
  · rw [max_eq_right k, max_eq_left (neg_nonneg.2 k)]
    --> ⊢ c * ((4 * r - 2) * rexp (-r)) ≤ 0 * ((4 * max q 1.5 - 2) * rexp (-max q 1.5)) + -c * (2 * rexp (-q))
    have : 0 ≤ (4*r-2)*exp (-r)+2*exp (-q) := by nlinarith [exp_pos (-r), exp_le_exp.2 (neg_le_neg h)]
    nlinarith
lemma line (N s : ℕ) (c a A u w : ℕ → ℝ) (ha : ∀ k, 0 ≤ a k) (hu : ∀ k, 0 ≤ u k ∧ u k ≤ w k) {l h x : ℝ} (hx : x ∈ Set.Icc l h) :
    ∃ i < s+2, l+i*((h-l)/(s+1)) ∈ Set.Icc l h ∧ (∑ k ∈ range N, c k*u k*exp (-a k*(l+i*((h-l)/(s+1))-A k)^2))
      -(∑ k ∈ range N, cur (c k) (a k) (qlo (a k) (A k) l h)*w k)*((h-l)/(s+1))^2/8 ≤ ∑ k ∈ range N, c k*u k*exp (-a k*(x-A k)^2) := by
  have p : 0 ≤ (h-l)/(s+1) := div_nonneg (by linarith [hx.1, hx.2]) (by positivity)
  have e : l+(s+1)*((h-l)/(s+1)) = h := by field_simp; /-> ⊢ l + (h - l) = h -/ ring
  generalize (h-l)/(s+1) = t at *
  --> t : ℝ;  p : 0 ≤ t;  e : l + (↑s + 1) * t = h
  --> ⊢ ∃ i < s + 2, l + ↑i * t ∈ Set.Icc l h ∧ ∑ k ∈ range N, c k * u k * rexp (-a k * (l + ↑i * t - A k) ^ 2) - … * t ^ 2 / 8 ≤ …
  have m (i) (hi : i < s+2) : l+i*t ∈ Set.Icc l h := by
    have : (i:ℝ) ≤ s+1 := by norm_cast; /-> ⊢ i ≤ s + 1 -/ omega
    exact ⟨by simp; positivity, by nlinarith⟩
  obtain ⟨i, hi, k⟩ := exists_mesh_cell (fun i => l+i*t) (m := s+1) (x := x) (by omega) (by simpa [e] using hx)
  --> i : ℕ;  hi : i < s + 1;  k : x ∈ Set.Icc (l + ↑i * t) (l + ↑(i + 1) * t)
  have D (k y) := ((((hasDerivAt_id' y).sub_const (A k)).fun_pow 2).const_mul (-a k)).exp
  --> D : ∀ (k : ℕ) (y : ℝ), HasDerivAt (fun x => rexp (-a k * (x - A k) ^ 2)) (rexp (-a k * (y - A k) ^ 2) * (-a k * (↑2 * (y - A k) ^ (2 - 1) * 1))) y
  have := min_ends_sub_le (f := fun x => ∑ k ∈ range N, c k*u k*exp (-a k*(x-A k)^2))
    (f' := fun x => ∑ k ∈ range N, -2*a k*c k*u k*((x-A k)*exp (-a k*(x-A k)^2)))
    (f'' := fun x => ∑ k ∈ range N, a k*(c k*((4*(a k*(x-A k)^2)-2)*exp (-a k*(x-A k)^2)))*u k)
    (M := ∑ k ∈ range N, cur (c k) (a k) (qlo (a k) (A k) l h)*w k) (fun y hy => ⟨
      .fun_sum fun k _ => ((D k y).const_mul _).congr_deriv (by simp; /-> y : ℝ;  hy : y ∈ Set.Icc (l + ↑i * t) (l + ↑(i + 1) * t);  k : ℕ;  x✝ : k ∈ range N  ⊢ c k * u k * (rexp (-(a k * (y - A k) ^ 2)) * (a k * (2 * (y - A k)))) = 2 * a k * c k * u k * ((y - A k) * rexp (-(a k * (y - A k) ^ 2))) -/ ring),
      .fun_sum fun k _ => ((((hasDerivAt_id' y).sub_const (A k)).fun_mul (D k y)).const_mul _).congr_deriv (by simp; /-> y : ℝ;  hy : y ∈ Set.Icc (l + ↑i * t) (l + ↑(i + 1) * t);  k : ℕ;  x✝ : k ∈ range N  ⊢ -(2 * a k * c k * u k * (rexp (-(a k * (y - A k) ^ 2)) + -((y - A k) * (rexp (-(a k * (y - A k) ^ 2)) * (a k * (2 * (y - A k))))))) = a k * (c k * ((4 * (a k * (y - A k) ^ 2) - 2) * rexp (-(a k * (y - A k) ^ 2)))) * u k -/ ring),
      sum_le_sum fun k _ => mul_le_mul (by
        --> y : ℝ;  hy : y ∈ Set.Icc (l + ↑i * t) (l + ↑(i + 1) * t);  k : ℕ;  x✝ : k ∈ range N
        --> ⊢ a k * (c k * ((4 * (a k * (y - A k) ^ 2) - 2) * rexp (-a k * (y - A k) ^ 2))) ≤ …
        rw [neg_mul]; exact cur_le (ha k) (qlo_le (ha k) ⟨(m i (by omega)).1.trans hy.1, hy.2.trans (m (i+1) (by omega)).2⟩) (mul_nonneg (ha k) (sq_nonneg _))) (hu k).2 (hu k).1 (cur_nn (ha k))⟩)
    (sum_nonneg fun k _ => mul_nonneg (cur_nn (ha k)) ((hu k).1.trans (hu k).2)) k
  --> this : min (∑ k ∈ range N, c k * u k * rexp (-a k * (l + ↑i * t - A k) ^ 2)) (∑ k ∈ range N, c k * u k * rexp (-a k * (l + ↑(i + 1) * t - A k) ^ 2)) - (∑ k ∈ range N, cur (c k) (a k) (qlo (a k) (A k) l h) * w k) * (l + ↑(i + 1) * t - (l + ↑i * t)) ^ 2 / 8 ≤ ∑ k ∈ range N, c k * u k * rexp (-a k * (x - A k) ^ 2)
  rw [show l+(i+1:ℕ)*t-(l+i*t) = t by push_cast; ring, sub_le_iff_le_add, min_le_iff] at this
  --> this : ∑ k ∈ range N, … ≤ … + (∑ k ∈ range N, cur (c k) (a k) (qlo (a k) (A k) l h) * w k) * t ^ 2 / 8 ∨ ∑ k ∈ range N, c k * u k * rexp (-a k * (l + ↑(i + 1) * t - A k) ^ 2) ≤ ∑ k ∈ range N, c k * u k * rexp (-a k * (x - A k) ^ 2) + (∑ k ∈ range N, cur (c k) (a k) (qlo (a k) (A k) l h) * w k) * t ^ 2 / 8
  rcases this with z | z
  --> z : ∑ k ∈ range N, c k * u k * rexp (-a k * (l + ↑i * t - A k) ^ 2) ≤ ∑ k ∈ range N, c k * u k * rexp (-a k * (x - A k) ^ 2) + (∑ k ∈ range N, cur (c k) (a k) (qlo (a k) (A k) l h) * w k) * t ^ 2 / 8
  · exact ⟨i, by omega, m _ (by omega), sub_le_iff_le_add.2 z⟩
  --> z : ∑ k ∈ range N, c k * u k * rexp (-a k * (l + ↑(i + 1) * t - A k) ^ 2) ≤ ∑ k ∈ range N, c k * u k * rexp (-a k * (x - A k) ^ 2) + (∑ k ∈ range N, cur (c k) (a k) (qlo (a k) (A k) l h) * w k) * t ^ 2 / 8
  · exact ⟨i+1, by omega, m _ (by omega), sub_le_iff_le_add.2 z⟩
def job (j : ℕ) (x : Space) := j0 j+∑ k ∈ range (jn j), jc j k*gs (ja j k) x (gX (ji j k))
lemma ja_nn (j k) : 0 ≤ ja j k := div_nonneg (ga_nn _) (by split_ifs; /-> h✝ : 2 ≤ j ∧ j < ng + 2  ⊢ 0 ≤ den (4 * ag (j - 2)) (ji j k) -/ exacts [(den_pos _ _).le, zero_le_one])
def Box (n : ℕ) (x : Space) := ∀ c : Fin 3, x c ∈ Set.Icc (tlo n c) (thi n c)
def cm (n k : ℕ) := if fl n k = 0 then 0 else jc (tj n) k
lemma cm_le (n k) : cm n k ≤ jc (tj n) k := by
  unfold cm; split_ifs with h
  --> h : fl n k = 0  ⊢ 0 ≤ jc (tj n) k
  · have : tj n = 0 ∧ m1 < k := by
      by_contra z; rw [fl, if_neg (fun w => z ⟨w.1, w.2.1⟩)] at h; /-> h : 1 = 0;  z : ¬(tj n = 0 ∧ m1 < k)  ⊢ False -/ omega
    rw [jc, if_pos this.1, if_neg (by omega)]; /-> ⊢ 0 ≤ cv (k - (m1 + 1)) ^ 2 -/ positivity
  --> h : ¬fl n k = 0  ⊢ jc (tj n) k ≤ jc (tj n) k
  · rfl
lemma leaf_ok {n x} (h : leaf n = 0) (hx : Box n x) : 0 ≤ job (tj n) x := by
  refine le_trans (b := j0 (tj n)+∑ k ∈ range (jn (tj n)), cm n k*gs (ja (tj n) k) x (gX (ji (tj n) k))) ?_
    (add_le_add le_rfl (sum_le_sum fun k _ => mul_le_mul_of_nonneg_right (cm_le n k) (exp_pos _).le))
  --> ⊢ 0 ≤ j0 (tj n) + ∑ k ∈ range (jn (tj n)), cm n k * gs (ja (tj n) k) x (gX (ji (tj n) k))
  let E := fun (c k : ℕ) (y : ℝ) => exp (-ja (tj n) k*(y-gx (ji (tj n) k) c)^2)
  let Q := fun c k => qlo (ja (tj n) k) (gx (ji (tj n) k) c) (tlo n c) (thi n c)
  have L (c d e : ℕ) {x y z} (hx : x ∈ Set.Icc (tlo n c) (thi n c)) (hy : y ∈ Set.Icc (tlo n d) (thi n d)) (hz : z ∈ Set.Icc (tlo n e) (thi n e)) :
      ∃ i < ts n c+2, tn n c i ∈ Set.Icc (tlo n c) (thi n c) ∧ (∑ k ∈ range (jn (tj n)), cm n k*(E d k y*E e k z)*E c k (tn n c i))-
       (∑ k ∈ range (jn (tj n)), cur (cm n k) (ja (tj n) k) (Q c k)*exp (-(Q d k+Q e k)))*((thi n c-tlo n c)/(ts n c+1))^2/8 ≤ ∑ k ∈ range (jn (tj n)), cm n k*(E d k y*E e k z)*E c k x :=
    line _ _ _ _ _ _ _ (ja_nn _) (fun k => ⟨by positivity, by
      --> hx✝ : Box n x✝;  c d e : ℕ;  x y z : ℝ;  hx : x ∈ Set.Icc (tlo n c) (thi n c)
      --> hy : y ∈ Set.Icc (tlo n d) (thi n d);  hz : z ∈ Set.Icc (tlo n e) (thi n e);  k : ℕ
      --> ⊢ E d k y * E e k z ≤ rexp (-(Q d k + Q e k))
      simp only [E, neg_add, exp_add, neg_mul]; gcongr exp (-?_)*exp (-?_)
      --> ⊢ Q d k ≤ ja (tj n) k * (y - gx (ji (tj n) k) d) ^ 2
      exacts [qlo_le (ja_nn _ _) hy, qlo_le (ja_nn _ _) hz]⟩) hx
  obtain ⟨i, hi, mi, a⟩ := L 0 1 2 (hx 0) (hx 1) (hx 2)
  --> i : ℕ;  hi : i < ts n 0 + 2;  mi : tn n 0 i ∈ Set.Icc (tlo n 0) (thi n 0)
  --> a : ∑ k ∈ range (jn (tj n)), cm n k * (E 1 k (x.ofLp 1) * E 2 k (x.ofLp 2)) * E 0 k (tn n 0 i) - (∑ k ∈ range (jn (tj n)), cur (cm n k) (ja (tj n) k) (Q 0 k) * rexp (-(Q 1 k + Q 2 k))) * ((thi n 0 - tlo n 0) / (↑(ts n 0) + 1)) ^ 2 / 8 ≤ ∑ k ∈ range (jn (tj n)), cm n k * (E 1 k (x.ofLp 1) * E 2 k (x.ofLp 2)) * E 0 k (x.ofLp 0)
  obtain ⟨j, hj, mj, b⟩ := L 1 0 2 (hx 1) mi (hx 2)
  --> j : ℕ;  hj : j < ts n 1 + 2;  mj : tn n 1 j ∈ Set.Icc (tlo n 1) (thi n 1)
  --> b : ∑ k ∈ range (jn (tj n)), cm n k * (E 0 k (tn n 0 i) * E 2 k (x.ofLp 2)) * E 1 k (tn n 1 j) - (∑ k ∈ range (jn (tj n)), cur (cm n k) (ja (tj n) k) (Q 1 k) * rexp (-(Q 0 k + Q 2 k))) * ((thi n 1 - tlo n 1) / (↑(ts n 1) + 1)) ^ 2 / 8 ≤ ∑ k ∈ range (jn (tj n)), cm n k * (E 0 k (tn n 0 i) * E 2 k (x.ofLp 2)) * E 1 k (x.ofLp 1)
  obtain ⟨l, hl, -, c⟩ := L 2 0 1 (hx 2) mi mj
  --> l : ℕ;  hl : l < ts n 2 + 2
  --> c : ∑ k ∈ range (jn (tj n)), cm n k * (E 0 k (tn n 0 i) * E 1 k (tn n 1 j)) * E 2 k (tn n 2 l) - (∑ k ∈ range (jn (tj n)), cur (cm n k) (ja (tj n) k) (Q 2 k) * rexp (-(Q 0 k + Q 1 k))) * ((thi n 2 - tlo n 2) / (↑(ts n 2) + 1)) ^ 2 / 8 ≤ ∑ k ∈ range (jn (tj n)), cm n k * (E 0 k (tn n 0 i) * E 1 k (tn n 1 j)) * E 2 k (x.ofLp 2)
  simp only [leaf, sum_eq_zero_iff, mem_range, ite_eq_left_iff, one_ne_zero, imp_false, not_not] at h
  have h := h i hi j hj l hl
  have z1 (k) (a b c d : ℝ) : (if fl n k = 0 then 0 else cur (if fl n k = 0 then 0 else jc (tj n) k) a (if fl n k = 0 then 0 else b)*exp (-((if fl n k = 0 then 0 else c)+(if fl n k = 0 then 0 else d)))) = cur (cm n k) a b*exp (-(c+d)) := by
    unfold cm; /-> ⊢ … = cur (if fl n k = 0 then 0 else jc (tj n) k) a b * rexp (-(c + d)) -/ split_ifs <;> simp [cur]
  have z2 (k) (a b c : ℝ) : (if fl n k = 0 then 0 else (if fl n k = 0 then 0 else (if fl n k = 0 then 0 else jc (tj n) k)*(if fl n k = 0 then 0 else a)*(if fl n k = 0 then 0 else b))*(if fl n k = 0 then 0 else c)) = cm n k*a*b*c := by
    unfold cm; /-> ⊢ … = (if fl n k = 0 then 0 else jc (tj n) k) * a * b * c -/ split_ifs <;> simp
  simp only [z1, z2] at h
  have e (k) : gs (ja (tj n) k) x (gX (ji (tj n) k)) = E 0 k (x 0)*(E 1 k (x 1)*E 2 k (x 2)) := by
    simp only [E, gs, nsq, ← exp_add]; congr 1; simp [gX]; /-> ⊢ -(ja (tj n) k * ((x.ofLp 0 - gx (ji (tj n) k) 0) ^ 2 + (x.ofLp 1 - gx (ji (tj n) k) 1) ^ 2 + (x.ofLp 2 - gx (ji (tj n) k) 2) ^ 2)) = -(ja (tj n) k * (x.ofLp 0 - gx (ji (tj n) k) 0) ^ 2) + (-(ja (tj n) k * (x.ofLp 1 - gx (ji (tj n) k) 1) ^ 2) + -(ja (tj n) k * (x.ofLp 2 - gx (ji (tj n) k) 2) ^ 2)) -/ ring
  simp only [mul_assoc (cm _ _), mul_comm (E _ _ _*E _ _ _) (E 0 _ _), mul_right_comm (E 0 _ _) (E 2 _ _)] at a b c
  --> a : ∑ x_1 ∈ range (jn (tj n)), cm n x_1 * (E 0 x_1 (tn n 0 i) * (E 1 x_1 (x.ofLp 1) * E 2 x_1 (x.ofLp 2))) - … ≤ ∑ x_1 ∈ range (jn (tj n)), cm n x_1 * (E 0 x_1 (x.ofLp 0) * (E 1 x_1 (x.ofLp 1) * E 2 x_1 (x.ofLp 2)))
  --> b : ∑ x_1 ∈ range (jn (tj n)), cm n x_1 * (E 0 x_1 (tn n 0 i) * E 1 x_1 (tn n 1 j) * E 2 x_1 (x.ofLp 2)) - … ≤ ∑ x_1 ∈ range (jn (tj n)), cm n x_1 * (E 0 x_1 (tn n 0 i) * E 1 x_1 (x.ofLp 1) * E 2 x_1 (x.ofLp 2))
  --> c : ∑ x ∈ range (jn (tj n)), cm n x * (E 0 x (tn n 0 i) * E 1 x (tn n 1 j) * E 2 x (tn n 2 l)) - … ≤ ∑ x_1 ∈ range (jn (tj n)), cm n x_1 * (E 0 x_1 (tn n 0 i) * E 1 x_1 (tn n 1 j) * E 2 x_1 (x.ofLp 2))
  simp only [e]
  --> ⊢ 0 ≤ j0 (tj n) + ∑ x_1 ∈ range (jn (tj n)), cm n x_1 * (E 0 x_1 (x.ofLp 0) * (E 1 x_1 (x.ofLp 1) * E 2 x_1 (x.ofLp 2)))
  simp only [E, Q, mul_assoc] at a b c h ⊢
  --> ⊢ 0 ≤ j0 (tj n) + ∑ x_1 ∈ range (jn (tj n)), cm n x_1 * (rexp (-ja (tj n) x_1 * (x.ofLp 0 - gx (ji (tj n) x_1) 0) ^ 2) * (rexp (-ja (tj n) x_1 * (x.ofLp 1 - gx (ji (tj n) x_1) 1) ^ 2) * rexp (-ja (tj n) x_1 * (x.ofLp 2 - gx (ji (tj n) x_1) 2) ^ 2)))
  linarith
lemma job_ok (H : Chk.Facts) {j} (hj : j < ng+2+nsc) (x) : 0 ≤ job j x := by
  have T (m) : ∀ n < nn, nn ≤ n+m → Box n x → 0 ≤ job (tj n) x := by
    induction m with
    --> ⊢ ∀ n < nn, nn ≤ n + 0 → Box n x → 0 ≤ job (tj n) x
    | zero => intros; /-> a✝² : n✝ < nn;  a✝¹ : nn ≤ n✝ + 0;  a✝ : Box n✝ x  ⊢ 0 ≤ job (tj n✝) x -/ omega
    | succ m ih =>
      --> ih : ∀ n < nn, nn ≤ n + m → Box n x → 0 ≤ job (tj n) x
      --> ⊢ ∀ n < nn, nn ≤ n + (m + 1) → Box n x → 0 ≤ job (tj n) x
      intro n hn hm hx
      --> n : ℕ;  hn : n < nn;  hm : nn ≤ n + (m + 1);  hx : Box n x
      obtain h | ⟨a, b, c, d, e, f, g, h, k⟩ := H.1 n hn
      --> h : tax n = 3 ∧ leaf n = 0
      · exact leaf_ok h.2 hx
      --> a : n < tl n;  b : n < tr n;  c : tl n < nn;  d : tr n < nn;  e : tj (tl n) = tj n
      --> f : tj (tr n) = tj n;  g : tax n < 3;  h : tlo (tr n) (tax n) ≤ thi (tl n) (tax n)
      --> k : ∀ c < 3, tlo (tl n) c ≤ tlo n c ∧ thi n c ≤ thi (tr n) c ∧ (c = tax n ∨ thi n c ≤ thi (tl n) c ∧ tlo (tr n) c ≤ tlo n c)
      rcases le_total (x ⟨_, g⟩) (thi (tl n) (tax n)) with o | o
      --> o : x.ofLp ⟨tax n, g⟩ ≤ thi (tl n) (tax n)
      · refine e ▸ ih _ c (by omega) fun i => ⟨(k i i.2).1.trans (hx i).1, ?_⟩
        --> i : Fin 3  ⊢ x.ofLp i ≤ thi (tl n) ↑i
        rcases (k i i.2).2.2 with z | z
        --> z : ↑i = tax n
        · rwa [show i = ⟨_, g⟩ from Fin.ext z]
        --> z : thi n ↑i ≤ thi (tl n) ↑i ∧ tlo (tr n) ↑i ≤ tlo n ↑i
        · exact (hx i).2.trans z.1
      --> o : thi (tl n) (tax n) ≤ x.ofLp ⟨tax n, g⟩
      · refine f ▸ ih _ d (by omega) fun i => ⟨?_, (hx i).2.trans (k i i.2).2.1⟩
        --> i : Fin 3  ⊢ tlo (tr n) ↑i ≤ x.ofLp i
        rcases (k i i.2).2.2 with z | z
        --> z : ↑i = tax n
        · rw [show i = ⟨_, g⟩ from Fin.ext z]; /-> ⊢ tlo (tr n) ↑⟨tax n, g⟩ ≤ x.ofLp ⟨tax n, g⟩ -/ exact h.trans o
        --> z : thi n ↑i ≤ thi (tl n) ↑i ∧ tlo (tr n) ↑i ≤ tlo n ↑i
        · exact z.2.trans (hx i).1
  obtain ⟨a, b, c, d, e⟩ := H.2.1 j hj
  --> a : j < nn;  b : tj j = j;  c : ∀ c < 3, tlo j c ≤ -10100 ∧ 10100 ≤ thi j c
  --> d : ∀ k < jn j, ∀ c < 3, |gx (ji j k) c| ≤ 100
  --> e : 0 ≤ j0 j + ∑ k ∈ range (jn j), if ji j k = 0 then jc j k else min 0 (jc j k) * rexp (-ja j k * ↑(10000 ^ 2))
  by_cases h : ∀ i, |x i| ≤ 10100
  --> h : ∀ (i : Fin 3), |x.ofLp i| ≤ 10100
  · exact b ▸ T nn j a (by omega) fun i => ⟨(c i i.2).1.trans (abs_le.1 (h i)).1, (abs_le.1 (h i)).2.trans (c i i.2).2⟩
  --> h : ¬∀ (i : Fin 3), |x.ofLp i| ≤ 10100
  push Not at h; obtain ⟨i, h⟩ := h
  --> i : Fin 3;  h : 10100 < |x.ofLp i|
  refine e.trans (add_le_add le_rfl (sum_le_sum fun k hk => ?_))
  --> k : ℕ;  hk : k ∈ range (jn j)
  --> ⊢ (if ji j k = 0 then jc j k else min 0 (jc j k) * rexp (-ja j k * ↑(10000 ^ 2))) ≤ jc j k * gs (ja j k) x (gX (ji j k))
  split_ifs with z
  --> z : ji j k = 0  ⊢ jc j k ≤ jc j k * gs (ja j k) x (gX (ji j k))
  · simp [gs, ja, z, ga]
  --> z : ¬ji j k = 0
  --> ⊢ min 0 (jc j k) * rexp (-ja j k * ↑(10000 ^ 2)) ≤ jc j k * gs (ja j k) x (gX (ji j k))
  have : 10000 ≤ ‖x-gX (ji j k)‖ := by
    refine le_trans ?_ (PiLp.norm_apply_le _ i)
    --> ⊢ 10000 ≤ ‖(x - gX (ji j k)).ofLp i‖
    have : gX (ji j k) i = gx (ji j k) i := by fin_cases i <;> rfl
    simp [this]; /-> ⊢ 10000 ≤ |x.ofLp i - gx (ji j k) ↑i| -/ linarith [d k (mem_range.1 hk) i i.2, abs_sub_abs_le_abs_sub (x i) (gx (ji j k) i)]
  have n := ja_nn j k
  --> n : 0 ≤ ja j k
  refine le_trans (mul_le_mul_of_nonpos_left ?_ (min_le_left _ _)) (mul_le_mul_of_nonneg_right (min_le_right _ _) (exp_pos _).le)
  --> ⊢ gs (ja j k) x (gX (ji j k)) ≤ rexp (-ja j k * ↑(10000 ^ 2))
  simp only [gs, neg_mul, Nat.cast_pow, Nat.cast_ofNat]; /-> ⊢ rexp (-(ja j k * ‖x - gX (ji j k)‖ ^ 2)) ≤ rexp (-(ja j k * 10000 ^ 2)) -/ gcongr
def VV (x : Space) := ∑ k ∈ range (m1+1), Vc k*d k x
@[fun_prop] lemma VV_s : Slow VV := by unfold VV; /-> ⊢ Slow fun x => ∑ k ∈ range (m1 + 1), Vc k * d k x -/ fun_prop
lemma gs_d (k x) : gs (ga k) x (gX k) = d k x := (G_NP _ _).symm
lemma job0 (H : Chk.Facts) (x) : kap ≤ VV x+∑ k ∈ range ncv, cv k^2*b (m1+k) x := by
  have := job_ok H (j := 0) (by omega) x
  --> this : 0 ≤ job 0 x
  simp [job, j0, jn, ji, jc, ja, gs_d, -ite_mul] at this
  --> this : kap ≤ ∑ x_1 ∈ range (m1 + 1 + ncv), (if x_1 ≤ m1 then Vc x_1 else cv (x_1 - (m1 + 1)) ^ 2) * d x_1 x
  rw [sum_range_add] at this; refine this.trans_eq (congrArg₂ _ (sum_congr rfl fun k hk => ?_) (sum_congr rfl fun k _ => ?_))
  --> this : kap ≤ ∑ x_1 ∈ range (m1 + 1), … + ∑ x_1 ∈ range ncv, (if m1 + 1 + x_1 ≤ m1 then Vc (m1 + 1 + x_1) else cv (m1 + 1 + x_1 - (m1 + 1)) ^ 2) * d (m1 + 1 + x_1) x
  --> k : ℕ;  hk : k ∈ range (m1 + 1)
  --> ⊢ (if k ≤ m1 then Vc k else cv (k - (m1 + 1)) ^ 2) * d k x = Vc k * d k x
  · rw [if_pos (by grind)]
  --> this : kap ≤ ∑ x_1 ∈ range (m1 + 1), … + ∑ x_1 ∈ range ncv, (if m1 + 1 + x_1 ≤ m1 then Vc (m1 + 1 + x_1) else cv (m1 + 1 + x_1 - (m1 + 1)) ^ 2) * d (m1 + 1 + x_1) x
  --> k : ℕ;  x✝ : k ∈ range ncv
  --> ⊢ (if m1 + 1 + k ≤ m1 then Vc (m1 + 1 + k) else cv (m1 + 1 + k - (m1 + 1)) ^ 2) * d (m1 + 1 + k) x = cv k ^ 2 * b (m1 + k) x
  · rw [if_neg (by omega), Nat.add_sub_cancel_left, add_right_comm]; /-> ⊢ cv k ^ 2 * d (m1 + k + 1) x = cv k ^ 2 * b (m1 + k) x -/ rfl
lemma job1 (H : Chk.Facts) (x) : ∑ k ∈ range ncv, cv k^2/(2*ga (m1+k+1))*b (m1+k) x ≤ eta0 := by
  simpa [job, j0, jn, ji, jc, ja, gs_d, d_succ] using job_ok H (j := 1) (by omega) x
lemma job2 (H : Chk.Facts) : ∀ g < ng, ∀ x, wlo g ≤ Wz g x := fun g h x => by
  --> ⊢ wlo g ≤ Wz g x
  simpa [job, j0, jn, ji, jc, ja, h, Wz, dz] using job_ok H (j := g+2) (by omega) x
lemma Wd_eq (T : Two.Facts) {g} (h : g < ng) (x) : ∑ k ∈ range (m1+1), Wd g k*d k x = Wm g x := by
  simp only [Wd, sum_mul]; rw [sum_comm]; refine sum_congr rfl fun t ht => ?_
  --> t : ℕ;  ht : t ∈ range (nt g)
  --> ⊢ ∑ x_1 ∈ range (m1 + 1), (if wi g t = x_1 then wc g t else 0) * d x_1 x = wc g t * d (wi g t) x
  simp only [ite_mul, zero_mul, sum_ite_eq, mem_range, ((T.1 g h).2.2.2.2.1 t (mem_range.1 ht)).2, if_true]
lemma job3 (T : Two.Facts) (H : Chk.Facts) {s} (h : s < nsc) (x) : (∑ g ∈ range ng, if sg g = s then Wm g x+we g else 0) ≤ scw s := by
  have := job_ok H (j := s+(ng+2)) (by omega) x
  --> this : 0 ≤ job (s + (ng + 2)) x
  have e : s+(ng+2) ≠ 1 := by omega
  simp [job, j0, jn, ji, jc, ja, gs_d, e] at this
  --> this : ∑ x_1 ∈ range (m1 + 1), (∑ x ∈ range ng, if sg x = s then Wd x x_1 else 0) * d x_1 x ≤ scw s - ∑ x ∈ range ng, if sg x = s then we x else 0
  rw [le_sub_iff_add_le] at this; refine le_trans (le_of_eq ?_) this
  --> this : (… + …) ≤ scw s
  --> ⊢ … = ∑ x_1 ∈ range (m1 + 1), (∑ x ∈ range ng, if sg x = s then Wd x x_1 else 0) * d x_1 x + ∑ x ∈ range ng, if sg x = s then we x else 0
  simp only [sum_mul]; rw [sum_comm, ← sum_add_distrib]; refine sum_congr rfl fun g hg => ?_
  --> g : ℕ;  hg : g ∈ range ng
  --> ⊢ (if sg g = s then Wm g x + we g else 0) = ∑ x_1 ∈ range (m1 + 1), (if sg g = s then Wd g x_1 else 0) * d x_1 x + if sg g = s then we g else 0
  split_ifs <;> simp [Wd_eq T (mem_range.1 hg)]
end HF
end
end

-- Module Fou
section
noncomputable section
namespace HF
open Real Finset QM Numerics
open scoped FourierTransform SchwartzMap LineDeriv ComplexConjugate
def EF (s : ℝ) (A ξ : Space) : ℂ := Complex.exp (-((π^2*s:ℝ):ℂ)*‖ξ‖^2+(2*π*Complex.I)*(inner ℝ A ξ : ℝ))
lemma EF_i {s} (h : 0 < s) (A) : Integrable (EF s A) := GaussianFourier.integrable_cexp_neg_mul_sq_norm_add (by rw [Complex.ofReal_re]; positivity) _ _
def HT (s r : ℝ) := exp (-r/s)/√(π*s)^3
lemma EF_int {s} (h : 0 < s) (A) : ∫ ξ, EF s A ξ = HT s (‖A‖^2) := …  -- left out, as it's proved elsewhere
lemma EF_mul (s t u A B ξ) : (exp (-u*(2*π*‖ξ‖)^2):ℝ)*(EF s A ξ*conj (EF t B ξ)) = EF (s+t+4*u) (A-B) ξ := by
  simp only [EF, ← Complex.exp_conj, Complex.ofReal_exp, ← Complex.exp_add]; congr 1
  --> ⊢ ↑(-u * (2 * π * ‖ξ‖) ^ 2) + (-↑(π ^ 2 * s) * ↑‖ξ‖ ^ 2 + 2 * ↑π * Complex.I * ↑(inner ℝ A ξ) + (starRingEnd ℂ) (-↑(π ^ 2 * t) * ↑‖ξ‖ ^ 2 + 2 * ↑π * Complex.I * ↑(inner ℝ B ξ))) = -↑(π ^ 2 * (s + t + 4 * u)) * ↑‖ξ‖ ^ 2 + 2 * ↑π * Complex.I * ↑(inner ℝ (A - B) ξ)
  simp [inner_sub_left, map_ofNat]; /-> ⊢ -(↑u * (2 * ↑π * ↑‖ξ‖) ^ 2) + (-(↑π ^ 2 * ↑s * ↑‖ξ‖ ^ 2) + 2 * ↑π * Complex.I * ↑(inner ℝ A ξ) + (-(↑π ^ 2 * ↑t * ↑‖ξ‖ ^ 2) + -(2 * ↑π * Complex.I * ↑(inner ℝ B ξ)))) = -(↑π ^ 2 * (↑s + ↑t + 4 * ↑u) * ↑‖ξ‖ ^ 2) + 2 * ↑π * Complex.I * (↑(inner ℝ A ξ) - ↑(inner ℝ B ξ)) -/ ring
lemma EF_f {s} (h : 0 < s) (A x) : 𝓕 (EF s A) x = HT s (‖A-x‖^2) := by
  rw [← EF_int h, Real.fourier_eq']; congr 1; ext ξ
  --> ξ : Space  ⊢ Complex.exp (↑(-2 * π * inner ℝ ξ x) * Complex.I) • EF s A ξ = EF s (A - x) ξ
  simp only [EF, smul_eq_mul, ← Complex.exp_add, inner_sub_left, real_inner_comm x]; congr 1; push_cast; /-> ⊢ -2 * ↑π * ↑(inner ℝ x ξ) * Complex.I + (-(↑π ^ 2 * ↑s) * ↑‖ξ‖ ^ 2 + 2 * ↑π * Complex.I * ↑(inner ℝ A ξ)) = -(↑π ^ 2 * ↑s) * ↑‖ξ‖ ^ 2 + 2 * ↑π * Complex.I * (↑(inner ℝ A ξ) - ↑(inner ℝ x ξ)) -/ ring
def GM (i : ℕ) := √(π/ga (i+1))^3
lemma schw {f : Space → ℝ} (h : Test f) : ∃ F : Space → ℂ,
    (∀ i, Integrable (fun ξ => F ξ*EF (1/ga (i+1)) (gX (i+1)) ξ) ∧ GM i*∫ ξ, F ξ*EF (1/ga (i+1)) (gX (i+1)) ξ = (∫ x, b i x*f x : ℝ)) ∧
    Integrable (fun ξ => ‖F ξ‖^2) ∧ Integrable (fun ξ => (2*π*‖ξ‖)^2*‖F ξ‖^2) ∧ (∫ ξ, ‖F ξ‖^2 = ∫ x, f x^2) ∧ ∫ ξ, (2*π*‖ξ‖)^2*‖F ξ‖^2 = ∫ x, gradSq f x := by
  obtain ⟨S, hS⟩ : ∃ S : 𝓢(Space, ℂ), ⇑S = fun x => (f x:ℂ) :=
    ⟨(h.2.comp_left Complex.ofReal_zero).toSchwartzMap (Complex.ofRealCLM.contDiff.comp h.1), rfl⟩
  have i2 (S : 𝓢(Space, ℂ)) : Integrable fun x => ‖S x‖^2 := (S.memLp 2).integrable_norm_pow two_ne_zero
  have e (ξ : Space) : (2*π*‖ξ‖)^2*‖𝓕 S ξ‖^2 = ∑ k, ‖𝓕 (∂_{unit k} S) ξ‖^2 := by
    have t (m : Space) : (inner ℝ · m).HasTemperateGrowth := ((innerSL ℝ).flip m).hasTemperateGrowth
    simp only [SchwartzMap.fourier_lineDerivOp_eq, mul_pow _ ‖ξ‖, nsq, smul_apply, SchwartzMap.smulLeftCLM_apply_apply (t _)]
    --> ⊢ (2 * π) ^ 2 * (ξ.ofLp 0 ^ 2 + ξ.ofLp 1 ^ 2 + ξ.ofLp 2 ^ 2) * ‖(𝓕 S) ξ‖ ^ 2 = ∑ x, ‖(2 * ↑π * Complex.I) • inner ℝ ξ (unit x) • (𝓕 S) ξ‖ ^ 2
    simp [Fin.sum_univ_three, unit, EuclideanSpace.inner_single_right, mul_pow]; /-> ⊢ 2 ^ 2 * π ^ 2 * … * ‖(𝓕 S) ξ‖ ^ 2 = 2 ^ 2 * π ^ 2 * (ξ.ofLp 0 ^ 2 * ‖(𝓕 S) ξ‖ ^ 2) + 2 ^ 2 * π ^ 2 * (ξ.ofLp 1 ^ 2 * ‖(𝓕 S) ξ‖ ^ 2) + 2 ^ 2 * π ^ 2 * (ξ.ofLp 2 ^ 2 * ‖(𝓕 S) ξ‖ ^ 2) -/ ring
  --> e : ∀ (ξ : Space), (2 * π * ‖ξ‖) ^ 2 * ‖(𝓕 S) ξ‖ ^ 2 = ∑ k, ‖(𝓕 (∂_{unit k} S)) ξ‖ ^ 2
  refine ⟨⇑(𝓕 S : 𝓢(Space, ℂ)), fun i => ?_, i2 _, ?_, ?_, ?_⟩
  --> i : ℕ
  --> ⊢ Integrable (fun ξ => (𝓕 S) ξ * EF (1 / ga (i + 1)) (gX (i + 1)) ξ) volume ∧ ↑(GM i) * ∫ (ξ : Space), (𝓕 S) ξ * EF (1 / ga (i + 1)) (gX (i + 1)) ξ = ↑(∫ (x : Space), b i x * f x)
  · have p := ga_pos i
    --> p : 0 < ga (i + 1)
    have q : 0 < 1/ga (i+1) := by positivity
    refine ⟨(EF_i q _).bdd_mul (𝓕 S).continuous.aestronglyMeasurable (.of_forall ((𝓕 S).norm_le_seminorm ℝ)), ?_⟩
    --> ⊢ ↑(GM i) * ∫ (ξ : Space), (𝓕 S) ξ * EF (1 / ga (i + 1)) (gX (i + 1)) ξ = ↑(∫ (x : Space), b i x * f x)
    have := VectorFourier.integral_fourierIntegral_smul_eq_flip (L := innerₗ Space) continuous_fourierChar continuous_inner (S.integrable (μ := volume)) (EF_i q (gX (i+1)))
    --> this : ∫ (ξ : Space), VectorFourier.fourierIntegral 𝐞 volume (innerₗ Space) (⇑S) ξ • EF (1 / ga (i + 1)) (gX (i + 1)) ξ ∂volume = ∫ (x : Space), S x • VectorFourier.fourierIntegral 𝐞 volume (innerₗ Space).flip (EF (1 / ga (i + 1)) (gX (i + 1))) x ∂volume
    rw [flip_innerₗ] at this
    --> this : … = ∫ (x : Space), S x • VectorFourier.fourierIntegral 𝐞 volume (innerₗ Space) (EF (1 / ga (i + 1)) (gX (i + 1))) x ∂volume
    change ∫ ξ, 𝓕 S ξ*_ = ∫ x, S x*𝓕 (EF _ _) x at this
    --> this : ∫ (ξ : Space), (𝓕 S) ξ * EF (1 / ga (i + 1)) (gX (i + 1)) ξ = ∫ (x : Space), S x * 𝓕 (EF (1 / ga (i + 1)) (gX (i + 1))) x
    rw [this, ← integral_const_mul, ← integral_complex_ofReal]; congr 1; ext x
    --> x : Space  ⊢ ↑(GM i) * (S x * 𝓕 (EF (1 / ga (i + 1)) (gX (i + 1))) x) = ↑(b i x * f x)
    simp only [EF_f q, hS, ← Complex.ofReal_mul]; congr 1
    --> ⊢ GM i * (f x * HT (1 / ga (i + 1)) (‖gX (i + 1) - x‖ ^ 2)) = b i x * f x
    rw [← d_succ, d, G_NP, HT, GM, norm_sub_rev, mul_one_div]; /-> ⊢ √(π / ga (i + 1)) ^ 3 * (f x * (rexp (-‖x - gX (i + 1)‖ ^ 2 / (1 / ga (i + 1))) / √(π / ga (i + 1)) ^ 3)) = rexp (-ga (i + 1) * ‖x - gX (i + 1)‖ ^ 2) * f x -/ field_simp
  --> ⊢ Integrable (fun ξ => (2 * π * ‖ξ‖) ^ 2 * ‖(𝓕 S) ξ‖ ^ 2) volume
  · simp only [e]; /-> ⊢ Integrable (fun ξ => ∑ k, ‖(𝓕 (∂_{unit k} S)) ξ‖ ^ 2) volume -/ exact integrable_finsetSum _ fun _ _ => i2 _
  --> ⊢ ∫ (ξ : Space), ‖(𝓕 S) ξ‖ ^ 2 = ∫ (x : Space), f x ^ 2
  · rw [SchwartzMap.integral_norm_sq_fourier]; /-> ⊢ ∫ (x : Space), ‖S x‖ ^ 2 = ∫ (x : Space), f x ^ 2 -/ simp [hS]
  --> ⊢ ∫ (ξ : Space), (2 * π * ‖ξ‖) ^ 2 * ‖(𝓕 S) ξ‖ ^ 2 = ∫ (x : Space), gradSq f x
  · simp only [e]; rw [integral_finsetSum _ fun _ _ => i2 _, ← KE_self h.trial]
    --> ⊢ ∑ i, ∫ (a : Space), ‖(𝓕 (∂_{unit i} S)) a‖ ^ 2 = KE f f
    refine sum_congr rfl fun k _ => ?_
    --> k : Fin 3;  x✝ : k ∈ univ
    --> ⊢ ∫ (a : Space), ‖(𝓕 (∂_{unit k} S)) a‖ ^ 2 = ∫ (x : Space), pd (unit k) f x * pd (unit k) f x
    rw [SchwartzMap.integral_norm_sq_fourier]; refine icg fun x => ?_
    --> x : Space  ⊢ ‖(∂_{unit k} S) x‖ ^ 2 = pd (unit k) f x * pd (unit k) f x
    have : fderiv ℝ (fun x => (f x:ℂ)) x = _ := (Complex.ofRealCLM.hasFDerivAt.comp x (h.differentiable x).hasFDerivAt).fderiv
    --> this : fderiv ℝ (fun x => ↑(f x)) x = Complex.ofRealCLM ∘SL fderiv ℝ f x
    rw [SchwartzMap.lineDerivOp_apply_eq_fderiv, hS, this]; /-> ⊢ ‖(Complex.ofRealCLM ∘SL fderiv ℝ f x) (unit k)‖ ^ 2 = pd (unit k) f x * pd (unit k) f x -/ simp [pd, sq]
lemma green {f : Space → ℝ} (h : Test f) {θ κ : ℝ} (hθ : 0 < θ) (hκ : 0 < κ) (n : ℕ) (w u : ℕ → ℝ) (hu : ∀ t, 0 ≤ u t)
    (hw : ∀ r > 0, 1 ≤ (θ*r^2+κ)*∑ t ∈ range n, w t*exp (-u t*r^2)) {ι} (I : Finset ι) (c : ι → ℝ) (e : ι → ℕ) :
    2*(∑ i ∈ I, c i*∫ x, b (e i) x*f x) ≤ θ*(∫ x, gradSq f x)+κ*(∫ x, f x^2)+
      ∑ i ∈ I, ∑ j ∈ I, c i*c j*(GM (e i)*GM (e j)*∑ t ∈ range n, w t*HT (1/ga (e i+1)+1/ga (e j+1)+4*u t) (‖gX (e i+1)-gX (e j+1)‖^2)) := by
  obtain ⟨F, a, i1, i2, e1, e2⟩ := schw h
  --> F : Space → ℂ
  --> a : ∀ (i : ℕ), Integrable (fun ξ => F ξ * EF (1 / ga (i + 1)) (gX (i + 1)) ξ) volume ∧ ↑(GM i) * ∫ (ξ : Space), F ξ * EF (1 / ga (i + 1)) (gX (i + 1)) ξ = ↑(∫ (x : Space), b i x * f x)
  --> i1 : Integrable (fun ξ => ‖F ξ‖ ^ 2) volume
  --> i2 : Integrable (fun ξ => (2 * π * ‖ξ‖) ^ 2 * ‖F ξ‖ ^ 2) volume
  --> e1 : ∫ (ξ : Space), ‖F ξ‖ ^ 2 = ∫ (x : Space), f x ^ 2
  --> e2 : ∫ (ξ : Space), (2 * π * ‖ξ‖) ^ 2 * ‖F ξ‖ ^ 2 = ∫ (x : Space), gradSq f x
  let Y := fun ξ => ∑ i ∈ I, (c i:ℂ)*(GM (e i)*EF (1/ga (e i+1)) (gX (e i+1)) ξ)
  have A : Integrable (fun ξ => F ξ*Y ξ) ∧ ∫ ξ, F ξ*Y ξ = (∑ i ∈ I, c i*∫ x, b (e i) x*f x : ℝ) := by
    simp only [Y, mul_sum, mul_left_comm (F _)]
    --> ⊢ Integrable (fun ξ => ∑ x ∈ I, ↑(c x) * (↑(GM (e x)) * (F ξ * EF (1 / ga (e x + 1)) (gX (e x + 1)) ξ))) volume ∧ ∫ (ξ : Space), ∑ x ∈ I, ↑(c x) * (↑(GM (e x)) * (F ξ * EF (1 / ga (e x + 1)) (gX (e x + 1)) ξ)) = …
    have k := fun i (_ : i ∈ I) => ((a (e i)).1.const_mul (GM (e i):ℂ)).const_mul (c i:ℂ)
    --> k : ∀ i ∈ I, Integrable (fun x => ↑(c i) * (↑(GM (e i)) * (F x * EF (1 / ga (e i + 1)) (gX (e i + 1)) x))) volume
    refine ⟨integrable_finsetSum _ k, ?_⟩
    --> ⊢ ∫ (ξ : Space), ∑ x ∈ I, ↑(c x) * (↑(GM (e x)) * (F ξ * EF (1 / ga (e x + 1)) (gX (e x + 1)) ξ)) = ↑(∑ i ∈ I, c i * ∫ (x : Space), b (e i) x * f x)
    rw [integral_finsetSum _ k]; simp only [integral_const_mul, (a _).2]; push_cast; /-> ⊢ ∑ x ∈ I, ↑(c x) * ↑(∫ (x_1 : Space), b (e x) x_1 * f x_1) = ∑ x ∈ I, ↑(c x) * ↑(∫ (x_1 : Space), b (e x) x_1 * f x_1) -/ rfl
  let Z := fun ξ : Space => ‖Y ξ‖^2*∑ t ∈ range n, w t*exp (-u t*(2*π*‖ξ‖)^2)
  have p (i j t) : 0 < 1/ga (i+1)+1/ga (j+1)+4*u t := by have := ga_pos i; have := ga_pos j; have := hu t; /-> this✝¹ : 0 < ga (i + 1);  this✝ : 0 < ga (j + 1);  this : 0 ≤ u t -/ positivity
  have z (ξ) : (Z ξ:ℂ) = ∑ q ∈ I ×ˢ I ×ˢ range n, (c q.1*c q.2.1*(GM (e q.1)*GM (e q.2.1)*w q.2.2):ℝ)*EF (1/ga (e q.1+1)+1/ga (e q.2.1+1)+4*u q.2.2) (gX (e q.1+1)-gX (e q.2.1+1)) ξ := by
    simp only [Z, Complex.ofReal_mul, Complex.ofReal_pow, ← Complex.mul_conj', Complex.ofReal_sum, sum_product, ← EF_mul, Y, map_sum, map_mul, Complex.conj_ofReal]
    rw [sum_mul_sum, sum_mul]; refine sum_congr rfl fun i _ => ?_
    --> i : ι;  x✝ : i ∈ I  ⊢ (long)
    rw [sum_mul_sum]; congr! 2; ring
  have iz : Integrable fun ξ => (Z ξ:ℂ) := by simp only [z]; /-> ⊢ Integrable (fun ξ => ∑ q ∈ I ×ˢ I ×ˢ range n, ↑(c q.1 * c q.2.1 * (GM (e q.1) * GM (e q.2.1) * w q.2.2)) * EF (1 / ga (e q.1 + 1) + 1 / ga (e q.2.1 + 1) + 4 * u q.2.2) (gX (e q.1 + 1) - gX (e q.2.1 + 1)) ξ) volume -/ exact integrable_finsetSum _ fun _ _ => (EF_i (p _ _ _) _).const_mul _
  have iZ : Integrable Z := iz.re
  have B : ∫ ξ, Z ξ = ∑ i ∈ I, ∑ j ∈ I, c i*c j*(GM (e i)*GM (e j)*∑ t ∈ range n, w t*HT (1/ga (e i+1)+1/ga (e j+1)+4*u t) (‖gX (e i+1)-gX (e j+1)‖^2)) := by
    apply Complex.ofReal_injective; rw [← integral_complex_ofReal]; simp only [z]
    --> ⊢ ∫ (x : Space), ∑ q ∈ I ×ˢ I ×ˢ range n, ↑(c q.1 * c q.2.1 * (GM (e q.1) * GM (e q.2.1) * w q.2.2)) * EF (1 / ga (e q.1 + 1) + 1 / ga (e q.2.1 + 1) + 4 * u q.2.2) (gX (e q.1 + 1) - gX (e q.2.1 + 1)) x = ↑(∑ i ∈ I, …)
    rw [integral_finsetSum _ fun _ _ => (EF_i (p _ _ _) _).const_mul _]
    --> ⊢ ∑ i ∈ I ×ˢ I ×ˢ range n, ∫ (a : Space), ↑(c i.1 * c i.2.1 * (GM (e i.1) * GM (e i.2.1) * w i.2.2)) * EF (1 / ga (e i.1 + 1) + 1 / ga (e i.2.1 + 1) + 4 * u i.2.2) (gX (e i.1 + 1) - gX (e i.2.1 + 1)) a = …
    simp only [integral_const_mul, EF_int (p _ _ _), sum_product, mul_sum, Complex.ofReal_sum, Complex.ofReal_mul, mul_assoc]
  have C := integral_re A.1
  --> C : ∫ (x : Space), RCLike.re (F x * Y x) = RCLike.re (∫ (x : Space), F x * Y x)
  simp only [A.2, RCLike.re_to_complex, Complex.ofReal_re] at C
  --> C : ∫ (x : Space), (F x * Y x).re = ∑ i ∈ I, c i * ∫ (x : Space), b (e i) x * f x
  rw [← B, ← C, ← e1, ← e2]; simp only [← integral_const_mul]
  --> ⊢ ∫ (a : Space), 2 * (F a * Y a).re ≤ ((∫ (a : Space), θ * ((2 * π * ‖a‖) ^ 2 * ‖F a‖ ^ 2)) + ∫ (a : Space), κ * ‖F a‖ ^ 2) + ∫ (ξ : Space), Z ξ
  have j := (i2.const_mul θ).add (i1.const_mul κ)
  --> j : Integrable ((fun x => θ * ((2 * π * ‖x‖) ^ 2 * ‖F x‖ ^ 2)) + fun x => κ * ‖F x‖ ^ 2) volume
  rw [← integral_add (i2.const_mul θ) (i1.const_mul κ), ← integral_add (by exact j) iZ]
  --> ⊢ ∫ (a : Space), 2 * (F a * Y a).re ≤ ∫ (a : Space), θ * ((2 * π * ‖a‖) ^ 2 * ‖F a‖ ^ 2) + κ * ‖F a‖ ^ 2 + Z a
  refine integral_mono_ae (A.1.re.const_mul 2) (j.add iZ) ?_
  --> ⊢ (fun a => 2 * (F a * Y a).re) ≤ᵐ[volume] fun a => θ * ((2 * π * ‖a‖) ^ 2 * ‖F a‖ ^ 2) + κ * ‖F a‖ ^ 2 + Z a
  filter_upwards [volume.ae_ne (0:Space)] with ξ hξ
  --> ξ : Space;  hξ : ξ ≠ 0
  --> ⊢ 2 * (F ξ * Y ξ).re ≤ θ * ((2 * π * ‖ξ‖) ^ 2 * ‖F ξ‖ ^ 2) + κ * ‖F ξ‖ ^ 2 + Z ξ
  have k := hw (2*π*‖ξ‖) (by have := norm_pos_iff.2 hξ; /-> this : 0 < ‖ξ‖  ⊢ 2 * π * ‖ξ‖ > 0 -/ positivity)
  --> k : 1 ≤ (θ * (2 * π * ‖ξ‖) ^ 2 + κ) * ∑ t ∈ range n, w t * rexp (-u t * (2 * π * ‖ξ‖) ^ 2)
  grw [Complex.re_le_norm]; rw [norm_mul]; simp only [Z]
  --> ⊢ 2 * (‖F ξ‖ * ‖Y ξ‖) ≤ … + ‖Y ξ‖ ^ 2 * ∑ t ∈ range n, w t * rexp (-u t * (2 * π * ‖ξ‖) ^ 2)
  refine le_of_mul_le_mul_left ?_ (show 0 < θ*(2*π*‖ξ‖)^2+κ by positivity)
  --> ⊢ (θ * (2 * π * ‖ξ‖) ^ 2 + κ) * (2 * (‖F ξ‖ * ‖Y ξ‖)) ≤ (θ * (2 * π * ‖ξ‖) ^ 2 + κ) * (… + …)
  linarith [mul_le_mul_of_nonneg_left k (sq_nonneg ‖Y ξ‖), sq_nonneg ((θ*(2*π*‖ξ‖)^2+κ)*‖F ξ‖-‖Y ξ‖)]
end HF
end
end

-- Module One
def One.Facts : Prop :=
  (((0 : ℝ) < (Numerics.«theta» - (Numerics.«eta0»))) ∧ (((0 : ℝ) < (Numerics.«kap»)) ∧ ((∀ «t» : ℕ, «t» < (Numerics.«ngt») → ((0 : ℝ) < (Numerics.«gt» «t»))) ∧ (((0 : ℕ) < (Numerics.«nr»)) ∧ (∀ «a» : ℕ, «a» < (8 : ℕ) → (((Numerics.«mesh» «a» (0 : ℕ)) = (0 : ℝ)) ∧ … (the rest restates the numerics in Lean)
section
noncomputable section
namespace HF
open Real Finset QM Numerics
variable {f : Space → ℝ}
lemma gm_pos (i) : 0 < gm i := by have := ga_pos i; unfold gm; /-> this : 0 < ga (i + 1)  ⊢ 0 < √(π / ga (i + 1)) ^ 3 -/ positivity
lemma poinc (i) (h : Trial f) : ∫ x, b i x*f x^2 ≤ (∫ x, b i x*f x)^2/gm i+(∫ x, b i x*gradSq f x)/(2*ga (i+1)) := by
  have p := ga_pos i
  --> p : 0 < ga (i + 1)
  have := gaussian_poincare p (gX (i+1)) 1 h
  --> this : (2 * ga (i + 1) * ↑1 * ∫ (x : Space), rexp (-ga (i + 1) * ‖x - gX (i + 1)‖ ^ 2) * f x ^ 2) - ∑ m ∈ shellsBelow 1, 2 * ga (i + 1) * (↑1 - ↑(m 0) - ↑(m 1) - ↑(m 2)) * (∫ (x : Space), oscillatorState (fun x => ga (i + 1)) (gX (i + 1)) m x * rexp (-(ga (i + 1) / 2) * ‖x - gX (i + 1)‖ ^ 2) * f x) ^ 2 ≤ ∫ (x : Space), rexp (-ga (i + 1) * ‖x - gX (i + 1)‖ ^ 2) * gradSq f x
  have s : shellsBelow 1 = {0} := by decide
  have e (x) : oscillatorState (fun _ => ga (i+1)) (gX (i+1)) 0 x*exp (-(ga (i+1)/2)*‖x-gX (i+1)‖^2) = √(√(ga (i+1)/π))^3*b i x := by
    rw [← d_succ, d, G_NP]; simp only [nsq]
    --> ⊢ … * rexp (-(ga (i + 1) / 2) * ((x - gX (i + 1)).ofLp 0 ^ 2 + (x - gX (i + 1)).ofLp 1 ^ 2 + (x - gX (i + 1)).ofLp 2 ^ 2)) = √√(ga (i + 1) / π) ^ 3 * rexp (-ga (i + 1) * ((x - gX (i + 1)).ofLp 0 ^ 2 + (x - gX (i + 1)).ofLp 1 ^ 2 + (x - gX (i + 1)).ofLp 2 ^ 2))
    simp [oscillatorState, oscillatorMode, prod_mul_distrib, ← exp_sum, mul_assoc, ← exp_add, Fin.sum_univ_three, -sqrt_div, -sqrt_div']
    left; ring
  --> e : ∀ (x : Space), oscillatorState (fun x => ga (i + 1)) (gX (i + 1)) 0 x * rexp (-(ga (i + 1) / 2) * ‖x - gX (i + 1)‖ ^ 2) = √√(ga (i + 1) / π) ^ 3 * b i x
  have k : (√(√(ga (i+1)/π))^3)^2 = (gm i)⁻¹ := by rw [pow_right_comm, sq_sqrt (sqrt_nonneg _), gm, ← inv_pow, ← sqrt_inv, inv_div]
  have e2 (x) : exp (-ga (i+1)*‖x-gX (i+1)‖^2) = b i x := (G_NP _ _).symm
  simp only [s, sum_singleton, e, e2, mul_assoc (√_^3), integral_const_mul, mul_pow, k, Pi.zero_apply] at this
  --> this : (2 * ga (i + 1) * ↑1 * ∫ (x : Space), b i x * f x ^ 2) - 2 * ga (i + 1) * (↑1 - ↑0 - ↑0 - ↑0) * ((gm i)⁻¹ * (∫ (a : Space), b i a * f a) ^ 2) ≤ ∫ (x : Space), b i x * gradSq f x
  rw [← sub_le_iff_le_add', le_div_iff₀ (by positivity), div_eq_inv_mul]; push_cast at this; /-> this : (2 * ga (i + 1) * 1 * ∫ (x : Space), b i x * f x ^ 2) - 2 * ga (i + 1) * (1 - 0 - 0 - 0) * … ≤ ∫ (x : Space), b i x * gradSq f x  ⊢ ((∫ (x : Space), b i x * f x ^ 2) - (gm i)⁻¹ * (∫ (x : Space), b i x * f x) ^ 2) * (2 * ga (i + 1)) ≤ ∫ (x : Space), b i x * gradSq f x -/ linarith
lemma cover (C : Chk.Facts) (h : Test f) : kap*(∫ x, f x^2) ≤ (∫ x, VV x*f x^2)+eta0*(∫ x, gradSq f x)+∑ k ∈ range ncv, (cv k/√(gm (m1+k))*∫ x, b (m1+k) x*f x)^2 := by
  have a : kap*(∫ x, f x^2) ≤ (∫ x, VV x*f x^2)+∑ k ∈ range ncv, cv k^2*∫ x, b (m1+k) x*f x^2 := by
    rw [← isum _ _ _ _ (by intros; fun_prop), ← integral_const_mul, ← integral_add (by fun_prop) (by fun_prop)]
    --> ⊢ ∫ (a : Space), kap * f a ^ 2 ≤ ∫ (a : Space), VV a * f a ^ 2 + (∑ i ∈ range ncv, cv i ^ 2 * b (m1 + i) a) * f a ^ 2
    exact integral_mono (by fun_prop) (by fun_prop) fun x => by nlinarith [job0 C x, sq_nonneg (f x)]
  have c : ∑ k ∈ range ncv, cv k^2/(2*ga (m1+k+1))*∫ x, b (m1+k) x*gradSq f x ≤ eta0*∫ x, gradSq f x := by
    rw [← isum _ _ _ _ (by intros; fun_prop), ← integral_const_mul]
    --> ⊢ ∫ (x : Space), (∑ i ∈ range ncv, cv i ^ 2 / (2 * ga (m1 + i + 1)) * b (m1 + i) x) * gradSq f x ≤ ∫ (a : Space), eta0 * gradSq f a
    exact integral_mono (by fun_prop) (by fun_prop) fun x => mul_le_mul_of_nonneg_right (job1 C x) (by unfold gradSq; /-> x : Space  ⊢ 0 ≤ ∑ k, pd (unit k) f x ^ 2 -/ positivity)
  grw [a, ← c]; rw [add_assoc, ← sum_add_distrib]; gcongr with k
  --> k : ℕ;  a✝ : k ∈ range ncv
  --> ⊢ cv k ^ 2 * ∫ (x : Space), b (m1 + k) x * f x ^ 2 ≤ (cv k ^ 2 / (2 * ga (m1 + k + 1)) * ∫ (x : Space), b (m1 + k) x * gradSq f x) + …
  grw [poinc _ h.trial]; rw [mul_pow, div_pow, sq_sqrt (gm_pos _).le]; apply le_of_eq; /-> ⊢ cv k ^ 2 * ((∫ (x : Space), b (m1 + k) x * f x) ^ 2 / gm (m1 + k) + (∫ (x : Space), b (m1 + k) x * gradSq f x) / (2 * ga (m1 + k + 1))) = … + cv k ^ 2 / gm (m1 + k) * (∫ (x : Space), b (m1 + k) x * f x) ^ 2 -/ ring
lemma grn_s (i j) : grn i j = grn j i := by simp only [grn, mul_comm (gm i), add_comm (1/ga (i+1)), sub_sq_comm (gx (i+1) _)]
lemma green' (H : One.Facts) (h : Test f) {ι} (I : Finset ι) (c : ι → ℝ) (e : ι → ℕ) :
    2*(∑ i ∈ I, c i*∫ x, b (e i) x*f x) ≤ (theta-eta0)*(∫ x, gradSq f x)+kap*(∫ x, f x^2)+∑ i ∈ I, ∑ j ∈ I, c i*c j*grn (e i) (e j) := by
  obtain ⟨⟨a, k, g, n, m⟩, ch, -⟩ := H
  --> a : 0 < theta - eta0;  k : 0 < kap;  g : ∀ t < ngt, 0 < gt t;  n : 0 < nr
  --> m : ∀ a < 8, mesh a 0 = 0 ∧ mesh a nr = 0
  --> ch : ∀ i < nr, -(kap * ginf ^ 2) ≤ PG (mesh 7 i) (mesh 7 (i + 1)) 0 + ∑ k ∈ range 4, min 0 (PG (mesh 7 i) (mesh 7 (i + 1)) (k + 1))
  have := green h a k (ngt+1) (fun t => (if t < ngt then gc t else ginf)^2) (fun t => if t < ngt then gt t else 0)
    (fun t => by split_ifs with z; exacts [(g t z).le, le_rfl]) (fun r hr => by
      --> r : ℝ;  hr : r > 0
      --> ⊢ 1 ≤ ((theta - eta0) * r ^ 2 + kap) * ∑ t ∈ range (ngt + 1), (if t < ngt then gc t else ginf) ^ 2 * rexp ((-if t < ngt then gt t else 0) * r ^ 2)
      have m := m 7 (by omega)
      --> m : mesh 7 0 = 0 ∧ mesh 7 nr = 0
      have := (Minorant.add (Minorant.sum fun t ht => (minorant_shell ((theta-eta0)*gc t^2) (g t ht)).add (minorant_gaussian (kap*gc t^2) (g t ht).le))
        (minorant_gaussian (-1) (a := (theta-eta0)*ginf^2) (by positivity))).le (g := mesh 7) (n := 4) ch n m.1.ge hr (by linarith [m.1]) (.inl m.2)
      --> this : -(kap * ginf ^ 2) ≤ ∑ j ∈ range ngt, ((theta - eta0) * gc j ^ 2 * r ^ 2 * rexp (-gt j * r ^ 2) + kap * gc j ^ 2 * rexp (-gt j * r ^ 2)) + -1 * rexp (-((theta - eta0) * ginf ^ 2) * r ^ 2)
      rw [sum_range_succ, mul_add, mul_sum, sum_congr rfl (g := fun t => (theta-eta0)*gc t^2*r^2*exp (-gt t*r^2)+kap*gc t^2*exp (-gt t*r^2)) fun t ht => by simp only [if_pos (mem_range.1 ht)]; /-> t : ℕ;  ht : t ∈ range ngt  ⊢ ((theta - eta0) * r ^ 2 + kap) * (gc t ^ 2 * rexp (-gt t * r ^ 2)) = (theta - eta0) * gc t ^ 2 * r ^ 2 * rexp (-gt t * r ^ 2) + kap * gc t ^ 2 * rexp (-gt t * r ^ 2) -/ ring]
      --> ⊢ 1 ≤ ∑ t ∈ range ngt, ((theta - eta0) * gc t ^ 2 * r ^ 2 * rexp (-gt t * r ^ 2) + kap * gc t ^ 2 * rexp (-gt t * r ^ 2)) + ((theta - eta0) * r ^ 2 + kap) * ((if ngt < ngt then gc ngt else ginf) ^ 2 * rexp ((-if ngt < ngt then gt ngt else 0) * r ^ 2))
      simp only [lt_irrefl, if_false, neg_zero, zero_mul, exp_zero]
      --> ⊢ 1 ≤ … + ((theta - eta0) * r ^ 2 + kap) * (ginf ^ 2 * 1)
      linarith [add_one_le_exp (-((theta-eta0)*ginf^2)*r^2)]) I c e
  --> this : 2 * ∑ i ∈ I, c i * ∫ (x : Space), b (e i) x * f x ≤ (((theta - eta0) * ∫ (x : Space), gradSq f x) + kap * ∫ (x : Space), f x ^ 2) + ∑ i ∈ I, ∑ j ∈ I, c i * c j * (GM (e i) * GM (e j) * ∑ t ∈ range (ngt + 1), (if t < ngt then gc t else ginf) ^ 2 * HT (1 / ga (e i + 1) + 1 / ga (e j + 1) + 4 * if t < ngt then gt t else 0) (‖gX (e i + 1) - gX (e j + 1)‖ ^ 2))
  simp only [nsq] at this; /-> this : … ≤ … + ∑ x ∈ I, ∑ x_1 ∈ I, c x * c x_1 * (GM (e x) * GM (e x_1) * ∑ x_2 ∈ range (ngt + 1), (if x_2 < ngt then gc x_2 else ginf) ^ 2 * HT (1 / ga (e x + 1) + 1 / ga (e x_1 + 1) + 4 * if x_2 < ngt then gt x_2 else 0) ((gX (e x + 1) - gX (e x_1 + 1)).ofLp 0 ^ 2 + (gX (e x + 1) - gX (e x_1 + 1)).ofLp 1 ^ 2 + (gX (e x + 1) - gX (e x_1 + 1)).ofLp 2 ^ 2)) -/ exact this
def be (f : Space → ℝ) (i : ℕ) := ∫ x, F i x*f x
def QQ (s : ℕ) (f g : Space → ℝ) := theta*KE f g+(∫ x, VV x*(f x*g x))+∑ i ∈ range nm, ∑ j ∈ range nm, be f i*Mf s i j*be g j
lemma QQ_self (s) (h : Trial f) : QQ s f f = theta*(∫ x, gradSq f x)+(∫ x, VV x*f x^2)+quad nm (Mf s) (be f) := by simp only [QQ, KE_self h, sq, quad]
lemma lin_b (i) : LinearOn Trial fun f => ∫ x, b i x*f x := linearOn_overlap fun f h => by fun_prop
lemma QQ_form (s) : IsForm Trial (QQ s) := by
  have a : IsForm Trial KE := by
    have := (isL2Form_form₁ (v := fun _ => 0) (by fun_prop)).toIsForm.mul 2
    --> this : IsForm Trial fun f g => 2 * form₁ (fun x => 0) f g
    have e {f g} (a : Trial f) (b : Trial g) : KE f g = 2*form₁ (fun _ => 0) f g := by rw [form_KE (by fun_prop) a b]; simp; /-> ⊢ KE f g = 2 * (KE f g / 2) -/ ring
    --> e : ∀ {f g : Space → ℝ}, Trial f → Trial g → KE f g = 2 * form₁ (fun x => 0) f g
    refine ⟨isSubspace_trial, fun f g _ _ => by simp only [KE, mul_comm], fun u hu t f g a b => ?_⟩
    --> u : Space → ℝ;  hu : Trial u;  t : ℝ;  f g : Space → ℝ;  a : Trial f;  b : Trial g
    --> ⊢ KE u (t • f + g) = t * KE u f + KE u g
    rw [e hu a, e hu b, e hu (isSubspace_trial.closed t f g a b)]; /-> ⊢ 2 * form₁ (fun x => 0) u (t • f + g) = t * (2 * form₁ (fun x => 0) u f) + 2 * form₁ (fun x => 0) u g -/ exact this.linear u hu t f g a b
  refine ((a.mul theta).add (isForm_potential VV_s.weight)).add ⟨isSubspace_trial, fun f g _ _ => ?_, fun u _ t f g a b => ?_⟩
  --> f g : Space → ℝ;  x✝¹ : Trial f;  x✝ : Trial g
  --> ⊢ ∑ i ∈ range nm, ∑ j ∈ range nm, be f i * Mf s i j * be g j = ∑ i ∈ range nm, ∑ j ∈ range nm, be g i * Mf s i j * be f j
  · rw [sum_comm]; refine sum_congr rfl fun i _ => sum_congr rfl fun j _ => ?_
    --> i : ℕ;  x✝¹ : i ∈ range nm;  j : ℕ;  x✝ : j ∈ range nm
    --> ⊢ be f j * Mf s j i * be g i = be g i * Mf s i j * be f j
    simp only [Mf, Md_s s j i, mul_comm (LL s _ j)]; /-> ⊢ be f j * (Md s i j - ∑ x ∈ range kk, LL s x i * LL s x j) * be g i = be g i * (Md s i j - ∑ l ∈ range kk, LL s l i * LL s l j) * be f j -/ ring
  --> u : Space → ℝ;  x✝ : Trial u;  t : ℝ;  f g : Space → ℝ;  a : Trial f;  b : Trial g
  --> ⊢ ∑ i ∈ range nm, ∑ j ∈ range nm, be u i * Mf s i j * be (t • f + g) j = t * ∑ i ∈ range nm, ∑ j ∈ range nm, be u i * Mf s i j * be f j + ∑ i ∈ range nm, ∑ j ∈ range nm, be u i * Mf s i j * be g j
  · have e (i) : be (t • f+g) i = t*be f i+be g i := lin_b _ t f g a b
    simp only [e, mul_sum, ← sum_add_distrib]; congr! 2; /-> a✝¹ : x✝¹ ∈ range nm;  a✝ : x✝ ∈ range nm  ⊢ be u x✝¹ * Mf s x✝¹ x✝ * (t * be f x✝ + be g x✝) = t * (be u x✝¹ * Mf s x✝¹ x✝ * be f x✝) + be u x✝¹ * Mf s x✝¹ x✝ * be g x✝ -/ ring
lemma qsq (n k) (Z : ℕ → ℕ → ℝ) (x) : quad n (fun i j => ∑ a ∈ range k, Z a i*Z a j) x = ∑ a ∈ range k, (∑ i ∈ range n, Z a i*x i)^2 := by
  simp only [quad, sq, sum_mul_sum]; simp only [mul_sum, sum_mul]
  rw [sum_comm (s := range k)]; refine sum_congr rfl fun i _ => ?_
  rw [sum_comm]; congr! 2; ring
lemma index (C : Chk.Facts) (H : One.Facts) {s} (hs : s < 1) : IndexLE Trial (fun f => QQ s f f) kk := by
  have st : IsSubspace (Test (E := Space)) := (isL2Form_form₁ VV_s.weight).test.toIsSubspace
  have Q := QQ_form s
  --> Q : IsForm Trial (QQ s)
  refine Q.indexLE_of_dense (D' := Test) ⟨st, fun f g a b => Q.symm f g a.trial b.trial, fun u h t f g a b => Q.linear u h.trial t f g a.trial b.trial⟩ ?_ Approximates
    (fun f h => h.exists_approximates.imp fun _ h => ⟨h, h.test⟩) fun A f B g a b => ?_
  swap
  --> A : ℕ → Space → ℝ;  f : Space → ℝ;  B : ℕ → Space → ℝ;  g : Space → ℝ;  a : Approximates A f
  --> b : Approximates B g  ⊢ Filter.Tendsto (fun m => QQ s (A m) (B m)) Filter.atTop (nhds (QQ s f g))
  · exact (((tendsto_finsetSum _ fun k _ => ((a.slope _).mul (b.slope _)).integral).const_mul _).add ((a.value.mul b.value).integral_mul VV_s.weight)).add
      (tendsto_finsetSum _ fun i _ => tendsto_finsetSum _ fun j _ => ((a.value.integral_mul (F_r i).weight).mul_const _).mul (b.value.integral_mul (F_r j).weight))
  --> ⊢ IndexLE Test (fun f => QQ s f f) kk
  let y := fun j (f : Space → ℝ) => ∑ t ∈ range (rl j), ry s j t*∫ x, b (m1+ri j t) x*f x
  let Γ := fun i j => ∑ t ∈ range (rl i), ∑ u ∈ range (rl j), ry s i t*ry s j u*grn (m1+ri i t) (m1+ri j u)
  refine IndexLE.of_psd st (n := ncv+ny) (ℓ := y) (M := fun i j => (if i = j then 1 else 0)-Γ i j) (z := ZZ s) (fun j _ t f g a b => ?_) (fun f h => ?_) ?_
  --> j : ℕ;  x✝ : j < ncv + ny;  t : ℝ;  f g : Space → ℝ;  a : Test f;  b : Test g
  --> ⊢ y j (t • f + g) = t * y j f + y j g
  · have e (i) := lin_b i t f g a.trial b.trial
    --> e : ∀ (i : ℕ), (fun f => ∫ (x : Space), HF.b i x * f x) (t • f + g) = t * (fun f => ∫ (x : Space), HF.b i x * f x) f + (fun f => ∫ (x : Space), HF.b i x * f x) g
    simp only at e; simp only [y, e, mul_sum, ← sum_add_distrib]; congr! 1; /-> e : ∀ (i : ℕ), ∫ (x : Space), HF.b i x * (t • f + g) x = (t * ∫ (x : Space), HF.b i x * f x) + ∫ (x : Space), HF.b i x * g x;  a✝ : x✝ ∈ range (rl j)  ⊢ ry s j x✝ * ((t * ∫ (x : Space), HF.b (m1 + ri j x✝) x * f x) + ∫ (x : Space), HF.b (m1 + ri j x✝) x * g x) = t * (ry s j x✝ * ∫ (x : Space), HF.b (m1 + ri j x✝) x * f x) + ry s j x✝ * ∫ (x : Space), HF.b (m1 + ri j x✝) x * g x -/ ring
  --> f : Space → ℝ;  h : Test f
  --> ⊢ (quad (ncv + ny) (fun i j => (if i = j then 1 else 0) - Γ i j) fun i => y i f) ≤ QQ s f f
  · have a := cover C h
    --> a : kap * ∫ (x : Space), f x ^ 2 ≤ ((∫ (x : Space), VV x * f x ^ 2) + eta0 * ∫ (x : Space), gradSq f x) + ∑ k ∈ range ncv, (cv k / √(gm (m1 + k)) * ∫ (x : Space), b (m1 + k) x * f x) ^ 2
    have m := H.2.2.1 s hs (be f)
    simp only [half (T := YT s) (F := fun i j => ∑ l ∈ range ny, YY s l i*YY s l j) (fun i j h => if_pos h) fun i j => by simp only [mul_comm]] at m
    change 0 ≤ quad nm (fun i j => Mf s i j+∑ l ∈ range ny, YY s l i*YY s l j) _ at m
    --> m : 0 ≤ quad nm (fun i j => Mf s i j + ∑ l ∈ range ny, YY s l i * YY s l j) (be f)
    rw [quad_add, qsq] at m
    --> m : 0 ≤ quad nm (Mf s) (be f) + ∑ a ∈ range ny, (∑ i ∈ range nm, YY s a i * be f i) ^ 2
    have g := green' H h ((range (ncv+ny)).sigma fun j => range (rl j)) (fun q => y q.1 f*ry s q.1 q.2) fun q => m1+ri q.1 q.2
    have g : 2*∑ j ∈ range (ncv+ny), y j f^2 ≤ (theta-eta0)*(∫ x, gradSq f x)+kap*(∫ x, f x^2)+quad (ncv+ny) Γ (y · f) := by
      simp only [sum_sigma] at g
      --> g : 2 * ∑ x ∈ range (ncv + ny), ∑ x_1 ∈ range (rl x), y x f * ry s x x_1 * ∫ (x_2 : Space), b (m1 + ri x x_1) x_2 * f x_2 ≤ (((theta - eta0) * ∫ (x : Space), gradSq f x) + kap * ∫ (x : Space), f x ^ 2) + ∑ x ∈ range (ncv + ny), ∑ x_1 ∈ range (rl x), ∑ x_2 ∈ range (ncv + ny), ∑ x_3 ∈ range (rl x_2), y x f * ry s x x_1 * (y x_2 f * ry s x_2 x_3) * grn (m1 + ri x x_1) (m1 + ri x_2 x_3)
      refine le_trans (le_of_eq ?_) (g.trans_eq (congrArg _ (sum_congr rfl fun i _ => ?_)))
      --> ⊢ … = 2 * ∑ x ∈ range (ncv + ny), ∑ x_1 ∈ range (rl x), y x f * ry s x x_1 * ∫ (x_2 : Space), b (m1 + ri x x_1) x_2 * f x_2
      · simp only [mul_assoc, ← mul_sum, sq]; /-> ⊢ 2 * ∑ x ∈ range (ncv + ny), y x f * y x f = 2 * ∑ x ∈ range (ncv + ny), y x f * ∑ i ∈ range (rl x), ry s x i * ∫ (x_1 : Space), b (m1 + ri x i) x_1 * f x_1 -/ rfl
      --> i : ℕ;  x✝ : i ∈ range (ncv + ny)
      --> ⊢ ∑ x ∈ range (rl i), ∑ x_1 ∈ range (ncv + ny), ∑ x_2 ∈ range (rl x_1), y i f * ry s i x * (y x_1 f * ry s x_1 x_2) * grn (m1 + ri i x) (m1 + ri x_1 x_2) = ∑ j ∈ range (ncv + ny), (fun x => y x f) i * Γ i j * (fun x => y x f) j
      · rw [sum_comm]; simp only [Γ, mul_sum, sum_mul]; congr! 3; /-> a✝² : x✝² ∈ range (ncv + ny);  a✝¹ : x✝¹ ∈ range (rl i);  a✝ : x✝ ∈ range (rl x✝²)  ⊢ y i f * ry s i x✝¹ * (y x✝² f * ry s x✝² x✝) * grn (m1 + ri i x✝¹) (m1 + ri x✝² x✝) = y i f * (ry s i x✝¹ * ry s x✝² x✝ * grn (m1 + ri i x✝¹) (m1 + ri x✝² x✝)) * y x✝² f -/ ring
    have e : ∑ j ∈ range (ncv+ny), y j f^2 = ∑ k ∈ range ncv, (cv k/√(gm (m1+k))*∫ x, b (m1+k) x*f x)^2+∑ l ∈ range ny, (∑ i ∈ range nm, YY s l i*be f i)^2 := by
      rw [sum_range_add]; /-> ⊢ ∑ x ∈ range ncv, y x f ^ 2 + ∑ x ∈ range ny, y (ncv + x) f ^ 2 = … -/ congr 1 <;> refine sum_congr rfl fun k hk => ?_ <;> simp [y, rl, ry, ri, mem_range.1 hk, be, F, fi]
    rw [QQ_self s h.trial, quad_sub, quad_diagonal]; simp only [one_mul]; /-> ⊢ (∑ x ∈ range (ncv + ny), y x f ^ 2 - quad (ncv + ny) Γ fun i => y i f) ≤ ((theta * ∫ (x : Space), gradSq f x) + ∫ (x : Space), VV x * f x ^ 2) + quad nm (Mf s) (be f) -/ linarith
  --> ⊢ psd (ncv + ny) fun i j => (if i = j then 1 else 0) - Γ i j + ∑ a ∈ range kk, ZZ s a i * ZZ s a j
  · refine psd_congr (H.2.2.2.1 s hs) fun i _ j _ => half (T := CM s) (F := fun i j => (if i = j then 1 else 0)-Γ i j+∑ a ∈ range kk, ZZ s a i*ZZ s a j) (fun i j h => ?_) (fun i j => ?_) i j
    --> x✝¹ : i✝ < ncv + ny;  x✝ : j✝ < ncv + ny;  i j : ℕ;  h : j ≤ i
    --> ⊢ CM s i j = (if i = j then 1 else 0) - Γ i j + ∑ a ∈ range kk, ZZ s a i * ZZ s a j
    · simp only [CM, if_pos h, GY, half (T := Gr0) (F := fun i j => grn (m1+i) (m1+j)) (fun i j h => if_pos h) fun _ _ => grn_s _ _, Γ, mul_sum]
      --> ⊢ ↑(if i = j then 1 else 0) - ∑ x ∈ range (rl j), ∑ i_1 ∈ range (rl i), ry s j x * (ry s i i_1 * grn (m1 + ri j x) (m1 + ri i i_1)) + ∑ a ∈ range kk, ZZ s a i * ZZ s a j = (if i = j then 1 else 0) - ∑ t ∈ range (rl i), ∑ u ∈ range (rl j), ry s i t * ry s j u * grn (m1 + ri i t) (m1 + ri j u) + ∑ a ∈ range kk, ZZ s a i * ZZ s a j
      rw [sum_comm]; congr 2; simp; congr! 2; rw [grn_s]; /-> a✝¹ : x✝¹ ∈ range (rl i);  a✝ : x✝ ∈ range (rl j)  ⊢ ry s j x✝ * (ry s i x✝¹ * grn (m1 + ri i x✝¹) (m1 + ri j x✝)) = ry s i x✝¹ * ry s j x✝ * grn (m1 + ri i x✝¹) (m1 + ri j x✝) -/ ring
    --> x✝¹ : i✝ < ncv + ny;  x✝ : j✝ < ncv + ny;  i j : ℕ
    --> ⊢ … = (if j = i then 1 else 0) - Γ j i + ∑ a ∈ range kk, ZZ s a j * ZZ s a i
    · simp only [Γ, eq_comm (a := i), mul_comm (ZZ s _ i)]; rw [sum_comm]; congr 2; congr! 2; rw [grn_s]; /-> a✝¹ : x✝¹ ∈ range (rl j);  a✝ : x✝ ∈ range (rl i)  ⊢ ry s i x✝ * ry s j x✝¹ * grn (m1 + ri j x✝¹) (m1 + ri i x✝) = ry s j x✝¹ * ry s i x✝ * grn (m1 + ri j x✝¹) (m1 + ri i x✝) -/ ring
def LF (i : ℕ) (x : Space) := LG (FP i) x
@[fun_prop] lemma LF_r (i) : Rapid (LF i) := (LG_trial (BP_pos _)).rapid
def hh (i : ℕ) (x : Space) := -theta*LF i x+VV x*F i x
@[fun_prop] lemma hh_r (i) : Rapid (hh i) := by unfold hh; /-> ⊢ Rapid fun x => -theta * LF i x + VV x * F i x -/ fun_prop
lemma FP_pos (i) : 0 < FP i 1 := BP_pos _
lemma F_G (i x) : F i x = G (FP i) x := rfl
lemma int_hh' (i) (h : Rapid f) : ∫ x, hh i x*f x = -theta*(∫ x, LF i x*f x)+∫ x, VV x*(F i x*f x) := by
  simp only [hh, add_mul, mul_assoc]; /-> ⊢ ∫ (x : Space), -theta * (LF i x * f x) + VV x * (F i x * f x) = … -/ rw [integral_add (by fun_prop) (by fun_prop), integral_const_mul]
lemma int_V (h : Rapid f) : ∫ x, VV x*f x = ∑ k ∈ range (m1+1), Vc k*∫ x, d k x*f x := isum _ _ _ _ (by intros; /-> i✝ : ℕ;  a✝ : i✝ ∈ range (m1 + 1)  ⊢ Integrable (fun x => d i✝ x * f x) volume -/ fun_prop)
lemma dF_pos (k i) : 0 < (NP k+FP i) 1 := add_pos_of_nonneg_of_pos (NP_nn _) (FP_pos _)
lemma int_HG (i j) : ∫ x, hh i x*F j x = HG i j := by
  rw [int_hh' i (F_r j), int_V (by fun_prop)]
  --> ⊢ (-theta * ∫ (x : Space), LF i x * F j x) + ∑ k ∈ range (m1 + 1), Vc k * ∫ (x : Space), d k x * (F i x * F j x) = HG i j
  simp only [LF, F_G, d, int_LG (FP_pos i) (FP_pos j), ← mul_assoc, ← G_add (NP _), int_GG (dF_pos _ _) (FP_pos _)]; /-> ⊢ -theta * IL (FP i) (FP j) + ∑ x ∈ range (m1 + 1), Vc x * I3 (NP x + FP i + FP j) = HG i j -/ rfl
lemma int_HH (i j) : (if j ≤ i then HH0 i j else HH0 j i) = ∫ x, hh i x*hh j x := by
  refine half (F := fun i j => ∫ x, hh i x*hh j x) (fun i j h => ?_) (fun _ _ => icomm _ _) i j
  --> h : j ≤ i  ⊢ HH0 i j = ∫ (x : Space), hh i x * hh j x
  have a (i j) : ∫ x, VV x*(F j x*LF i x) = VL i j := by
    rw [int_V (by fun_prop)]; simp only [LF, F_G, d, ← mul_assoc, ← G_add, icomm (G _) (LG _), int_LG (FP_pos _) (dF_pos _ _)]; /-> ⊢ ∑ x ∈ range (m1 + 1), Vc x * IL (FP i) (NP x + FP j) = VL i j -/ rfl
  have b : ∫ x, LF j x*LF i x = ILL (FP i) (FP j) := (icomm _ _).trans (int_LL (FP_pos i) (FP_pos j))
  have c : ∫ x, VV x*(F j x*(VV x*F i x)) = ∑ k ∈ range (m1+1), ∑ l ∈ range (m1+1), VW k l*I3 (VP k l+(FP i+FP j)) := by
    rw [int_V (by fun_prop)]; refine sum_congr rfl fun k _ => ?_
    --> k : ℕ;  x✝ : k ∈ range (m1 + 1)  ⊢ Vc k * ∫ (x : Space), d k x * (F j x * (VV x * F i x)) = …
    rw [icg (g := fun x => VV x*(d k x*(F i x*F j x))) fun _ => by ring, int_V (by fun_prop), mul_sum]; refine sum_congr rfl fun l _ => ?_
    --> l : ℕ;  x✝ : l ∈ range (m1 + 1)
    --> ⊢ Vc k * (Vc l * ∫ (x : Space), d l x * (d k x * (F i x * F j x))) = VW k l * I3 (VP k l + (FP i + FP j))
    rw [← mul_assoc, ← int_G (add_pos_of_nonneg_of_pos (add_nonneg (NP_nn k) (NP_nn l)) (add_pos (FP_pos i) (FP_pos j)))]
    --> ⊢ Vc k * Vc l * … = VW k l * ∫ (x : Space), G (VP k l + (FP i + FP j)) x
    exact congrArg _ (icg fun x => by simp only [show VP k l = NP k+NP l from rfl, G_add, d, F_G]; /-> x : Space  ⊢ G (NP l) x * (G (NP k) x * (G (FP i) x * G (FP j) x)) = G (NP k) x * G (NP l) x * (G (FP i) x * G (FP j) x) -/ ring)
  rw [tri_sum] at c
  --> c : … = ∑ i_1 ∈ range (m1 + 1), (VW i_1 i_1 * I3 (VP i_1 i_1 + (FP i + FP j)) + ∑ j_1 ∈ range i_1, (VW i_1 j_1 * I3 (VP i_1 j_1 + (FP i + FP j)) + VW j_1 i_1 * I3 (VP j_1 i_1 + (FP i + FP j))))
  have s (k l) : VW k l*I3 (VP k l+(FP i+FP j))+VW l k*I3 (VP l k+(FP i+FP j)) = 2*(VW k l*I3 (VP k l+(FP i+FP j))) := by
    rw [show VP l k = VP k l from funext fun _ => add_comm _ _]; unfold VW; /-> ⊢ Vc k * Vc l * I3 (VP k l + (FP i + FP j)) + Vc l * Vc k * I3 (VP k l + (FP i + FP j)) = 2 * (Vc k * Vc l * I3 (VP k l + (FP i + FP j))) -/ ring
  simp only [s, ← mul_sum] at c
  --> c : … = ∑ x ∈ range (m1 + 1), (VW x x * I3 (VP x x + (FP i + FP j)) + 2 * ∑ i_1 ∈ range x, VW x i_1 * I3 (VP x i_1 + (FP i + FP j)))
  rw [int_hh' i (hh_r j), icomm (LF i), int_hh' j (LF_r i), icg (f := fun x => VV x*(F i x*hh j x)) (g := fun x => hh j x*(VV x*F i x)) fun _ => by ring, int_hh' j (by fun_prop),
    icg (f := fun x => LF j x*(VV x*F i x)) (g := fun x => VV x*(F i x*LF j x)) fun _ => by ring, a, a, b, c]
  --> ⊢ HH0 i j = -theta * (-theta * ILL (FP i) (FP j) + VL i j) + (-theta * VL j i + ∑ x ∈ range (m1 + 1), (VW x x * I3 (VP x x + (FP i + FP j)) + 2 * ∑ i_1 ∈ range x, VW x i_1 * I3 (VP x i_1 + (FP i + FP j))))
  simp only [HH0, if_pos h, ILL, I3, Pi.add_apply]; ring
def uu (s a : ℕ) (x : Space) := ∑ i ∈ range nu, UU s a i*F i x
def chi (s a : ℕ) (x : Space) := ∑ i ∈ range nu, UU s a i*hh i x+∑ i ∈ range nm, UW s a i*F i x
@[fun_prop] lemma uu_t (s a) : Trial (uu s a) := by unfold uu; /-> ⊢ Trial fun x => ∑ i ∈ range nu, UU s a i * F i x -/ fun_prop
@[fun_prop] lemma chi_r (s a) : Rapid (chi s a) := by unfold chi; /-> ⊢ Rapid fun x => ∑ i ∈ range nu, UU s a i * hh i x + ∑ i ∈ range nm, UW s a i * F i x -/ fun_prop
lemma int_chi (s a) (h : Rapid f) : ∫ x, chi s a x*f x = (∑ i ∈ range nu, UU s a i*∫ x, hh i x*f x)+∑ i ∈ range nm, UW s a i*∫ x, F i x*f x := by
  simp only [chi, add_mul]; /-> ⊢ ∫ (x : Space), (∑ i ∈ range nu, UU s a i * hh i x) * f x + (∑ i ∈ range nm, UW s a i * F i x) * f x = … -/ rw [integral_add, isum, isum] <;> (intros; fun_prop)
lemma int_XG (s a j) : ∫ x, F j x*chi s a x = XG s a j := by rw [icomm, int_chi s a (F_r j)]; /-> ⊢ (∑ i ∈ range nu, UU s a i * ∫ (x : Space), hh i x * F j x) + ∑ i ∈ range nm, UW s a i * ∫ (x : Space), F i x * F j x = XG s a j -/ simp only [int_HG, int_FF, XG]
lemma int_XX (s a c) : ∫ x, chi s a x*chi s c x = XX s a c := by
  rw [icomm, int_chi s c (chi_r s a)]
  --> ⊢ (∑ i ∈ range nu, UU s c i * ∫ (x : Space), hh i x * chi s a x) + ∑ i ∈ range nm, UW s c i * ∫ (x : Space), F i x * chi s a x = XX s a c
  simp only [int_XG, icomm (hh _) (chi s a), int_chi s a (hh_r _), ← int_HH, icomm (F _) (hh _), int_HG]; /-> ⊢ ∑ x ∈ range nu, UU s c x * ((∑ x_1 ∈ range nu, UU s a x_1 * if x ≤ x_1 then HH0 x_1 x else HH0 x x_1) + ∑ x_1 ∈ range nm, UW s a x_1 * HG x x_1) + ∑ x ∈ range nm, UW s c x * XG s a x = XX s a c -/ rfl
lemma QQ_u (s a) (h : Trial f) : QQ s (uu s a) f = ∫ x, chi s a x*f x := by
  have l (n) : ∫ x, uu s a x*F n x = US s a n := by unfold uu; rw [isum _ _ _ _ (by intros; fun_prop)]; /-> ⊢ ∑ i ∈ range nu, UU s a i * ∫ (x : Space), F i x * F n x = US s a n -/ simp only [int_FF, US, FS_s n]
  rw [int_chi s a h.rapid, QQ]; congr 1
  --> ⊢ theta * KE (uu s a) f + ∫ (x : Space), VV x * (uu s a x * f x) = ∑ i ∈ range nu, UU s a i * ∫ (x : Space), hh i x * f x
  · have e {g} (hg : Trial g) : KE g f = 2*form₁ (fun _ => 0) g f := by rw [form_KE (by fun_prop) hg h]; simp; /-> ⊢ KE g f = 2 * (KE g f / 2) -/ ring
    --> e : ∀ {g : Space → ℝ}, Trial g → KE g f = 2 * form₁ (fun x => 0) g f
    have k : KE (uu s a) f = ∑ i ∈ range nu, UU s a i*KE (F i) f := by
      simp only [e (uu_t s a), e (F_t _), mul_left_comm _ (2:ℝ), ← mul_sum]; congr 1
      --> ⊢ form₁ (fun x => 0) (uu s a) f = ∑ i ∈ range nu, UU s a i * form₁ (fun x => 0) (F i) f
      unfold uu; skip
      --> ⊢ form₁ (fun x => 0) (fun x => ∑ i ∈ range nu, UU s a i * F i x) f = …
      exact form₁_sum (by fun_prop) _ _ (fun i _ => F_t i) h
    rw [k, icg (g := fun x => uu s a x*(VV x*f x)) fun _ => by ring]; unfold uu
    --> ⊢ theta * ∑ i ∈ range nu, UU s a i * KE (F i) f + ∫ (x : Space), (∑ i ∈ range nu, UU s a i * F i x) * (VV x * f x) = …
    rw [isum _ _ _ _ (by intros; fun_prop), mul_sum, ← sum_add_distrib]; refine sum_congr rfl fun i _ => ?_
    --> i : ℕ;  x✝ : i ∈ range nu
    --> ⊢ theta * (UU s a i * KE (F i) f) + UU s a i * ∫ (x : Space), F i x * (VV x * f x) = …
    rw [int_hh' i h.rapid, show KE (F i) f = -∫ x, LF i x*f x from KE_G (FP_pos i) h]; simp only [mul_left_comm (F i _)]; /-> ⊢ theta * (UU s a i * -∫ (x : Space), LF i x * f x) + UU s a i * ∫ (x : Space), VV x * (F i x * f x) = UU s a i * ((-theta * ∫ (x : Space), LF i x * f x) + ∫ (x : Space), VV x * (F i x * f x)) -/ ring
  --> ⊢ ∑ i ∈ range nm, ∑ j ∈ range nm, be (uu s a) i * Mf s i j * be f j = ∑ i ∈ range nm, UW s a i * ∫ (x : Space), F i x * f x
  · rw [sum_comm]; /-> ⊢ ∑ y ∈ range nm, ∑ x ∈ range nm, be (uu s a) x * Mf s x y * be f y = … -/ simp only [UW, sum_mul, be, icomm (F _) (uu s a), l]
lemma onebody (C : Chk.Facts) (H : One.Facts) {s} (hs : s < 2) {φ : Fin (ns s) → Space → ℝ} (o : Ok φ) : EO s ≤ ∑ i, QQ s (φ i) (φ i) := by
  obtain ⟨p1, p2, p3, p4⟩ := H.2.2.2.2.1 s hs
  --> p1 : psd kk fun a b => -∑ i ∈ range nu, UU s b i * XG s a i - ↑(if a = b then 1 else 0)
  --> p2 : psd kk fun a b => ↑(if a = b then 1 else 0) - rr s a * XX s a b * rr s b;  p3 : 0 ≤ sss s
  --> p4 : ∀ a < kk, 0 ≤ 1 - sss s * rr s a ^ 2
  have L := (QQ_form s).finite_rank_le (index C H (s := 0) one_pos) (u := uu s) (d := fun _ => 1) (fun _ _ => uu_t _ _) (by simp) (psd_congr p1 fun a _ c _ => by
    --> a : ℕ;  x✝¹ : a < kk;  c : ℕ;  x✝ : c < kk
    --> ⊢ -∑ i ∈ range nu, UU s c i * XG s a i - ↑(if a = c then 1 else 0) = -QQ s (uu s a) (uu s c) - if a = c then 1 else 0
    rw [QQ_u s a (uu_t s c), icomm]; unfold uu; rw [isum _ _ _ _ (by intros; fun_prop)]; /-> ⊢ … = (-∑ i ∈ range nu, UU s c i * ∫ (x : Space), F i x * chi s a x) - if a = c then 1 else 0 -/ simp [int_XG])
  --> L : ∀ (f : Space → ℝ), Trial f → 0 ≤ QQ s f f + ∑ i ∈ range kk, QQ s (uu s i) f ^ 2 / 1
  have A (i) : -(sss s+∑ a ∈ range kk, (1-sss s*rr s a^2)*(∫ x, φ i x*chi s a x)^2) ≤ QQ s (φ i) (φ i) := by
    have l := L _ (o.1 i)
    --> l : 0 ≤ QQ s (φ i) (φ i) + ∑ i_1 ∈ range kk, QQ s (uu s i_1) (φ i) ^ 2 / 1
    have b := bessel_of_gram_le (μ := volume) (u := fun a x => rr s a*chi s a x) (range kk) (fun a _ => ((chi_r s a).const_mul _).memLp) (fun c => by
      --> c : ℕ → ℝ
      --> ⊢ ∑ i ∈ range kk, ∑ j ∈ range kk, (c i * ∫ (x : Space), rr s i * chi s i x * (rr s j * chi s j x)) * c j ≤ ∑ i ∈ range kk, c i ^ 2
      have := quad_le p2 c
      --> this : quad kk (fun i j => rr s i * XX s i j * rr s j) c ≤ quad kk (fun i j => ↑(if i = j then 1 else 0)) c
      refine le_trans (le_of_eq ?_) (this.trans_eq (by simp +contextual [quad, sq]))
      --> ⊢ … = quad kk (fun i j => rr s i * XX s i j * rr s j) c
      simp only [quad, mul_mul_mul_comm (rr s _) (chi _ _ _), integral_const_mul, int_XX]; congr! 2; ring) (o.1 i).memLp
    --> b : ∑ i_1 ∈ range kk, (∫ (x : Space), rr s i_1 * chi s i_1 x * φ i x) ^ 2 ≤ ∫ (x : Space), φ i x ^ 2
    simp only [sq (φ i _), o.2, if_true, mul_assoc, integral_const_mul, mul_pow] at b
    --> b : ∑ x ∈ range kk, rr s x ^ 2 * (∫ (a : Space), chi s x a * φ i a) ^ 2 ≤ 1
    simp only [QQ_u s _ (o.1 i), div_one] at l
    --> l : 0 ≤ QQ s (φ i) (φ i) + ∑ x ∈ range kk, (∫ (x_1 : Space), chi s x x_1 * φ i x_1) ^ 2
    simp only [icomm (φ i), sub_mul, one_mul, sum_sub_distrib, mul_assoc, ← mul_sum]; /-> ⊢ -(sss s + (∑ x ∈ range kk, (∫ (x_1 : Space), chi s x x_1 * φ i x_1) ^ 2 - sss s * ∑ i_1 ∈ range kk, rr s i_1 ^ 2 * (∫ (x : Space), chi s i_1 x * φ i x) ^ 2)) ≤ QQ s (φ i) (φ i) -/ nlinarith
  refine le_trans ?_ (sum_le_sum fun i _ => A i)
  --> ⊢ EO s ≤ ∑ i, -(sss s + ∑ a ∈ range kk, (1 - sss s * rr s a ^ 2) * (∫ (x : Space), φ i x * chi s a x) ^ 2)
  rw [EO, sum_neg_distrib, sum_add_distrib, sum_comm]
  --> ⊢ -(sss s * ↑(ns s) + ∑ a ∈ range kk, (1 - sss s * rr s a ^ 2) * XX s a a) ≤ -(∑ x, sss s + ∑ y ∈ range kk, ∑ x, (1 - sss s * rr s y ^ 2) * (∫ (x_1 : Space), φ x x_1 * chi s y x_1) ^ 2)
  refine neg_le_neg (add_le_add (by simp [mul_comm]) (sum_le_sum fun a ha => ?_))
  --> a : ℕ;  ha : a ∈ range kk
  --> ⊢ ∑ x, (1 - sss s * rr s a ^ 2) * (∫ (x_1 : Space), φ x x_1 * chi s a x_1) ^ 2 ≤ (1 - sss s * rr s a ^ 2) * XX s a a
  rw [← mul_sum, ← int_XX]; simp only [← sq]
  --> ⊢ (1 - sss s * rr s a ^ 2) * ∑ i, (∫ (x : Space), φ i x * chi s a x) ^ 2 ≤ (1 - sss s * rr s a ^ 2) * ∫ (x : Space), chi s a x ^ 2
  exact mul_le_mul_of_nonneg_left (bessel univ (fun i _ => (o.1 i).memLp) (fun i _ j _ => o.2 i j) (chi_r s a).memLp) (p4 a (mem_range.1 ha))
end HF
end
end

-- Module Upper
def Upper.Facts : Prop :=
  (∀ «s» : ℕ, «s» < (2 : ℕ) → (∀ «i» : ℕ, «i» < (13 : ℕ) → ((0 : ℝ) < (Numerics.«uW» «s» «i» «i»)))) ∧
  True
section
noncomputable section
namespace HF
open Real Finset QM Numerics Filter Topology
lemma cv_seq {F f} {c : ℕ → ℝ} {a} (h : Converges (E := Space) F f) (hc : Tendsto c atTop (𝓝 a)) : Converges (fun n x => c n*F n x) fun x => a*f x := by
  obtain ⟨B, hB⟩ := hc.abs.bddAbove_range
  exact h.bounded_mul (fun _ => measurable_const) (B := B) (fun n _ => hB ⟨n, rfl⟩) (.of_forall fun _ _ => hc)
lemma ap_seq {F f} {c : ℕ → ℝ} {a} (h : Approximates (E := Space) F f) (hc : Tendsto c atTop (𝓝 a)) : Approximates (fun n x => c n*F n x) fun x => a*f x :=
  ⟨fun n => (h.test n).const_mul _, h.trial.const_mul _, cv_seq h.value hc, fun v =>
    (cv_seq (h.slope v) hc).congr (fun _ _ => pd_const_mul _) (.of_forall fun _ => pd_const_mul _)⟩
lemma ap_orb {n} {φ : Fin n → Space → ℝ} (h : Ok φ) : ∃ F : Fin n → ℕ → Space → ℝ, (∀ i, Approximates (F i) (φ i)) ∧
    ∀ᶠ k in atTop, ∀ i j, ∫ x, F i k x*F j k x = if i = j then 1 else 0 := by
  induction n with
  --> φ : Fin 0 → Space → ℝ
  --> ⊢ ∃ F, (∀ (i : Fin 0), Approximates (F i) (φ i)) ∧ ∀ᶠ (k : ℕ) in atTop, ∀ (i j : Fin 0), …
  | zero => exact ⟨Fin.elim0, fun i => i.elim0, .of_forall fun _ i => i.elim0⟩
  | succ n ih =>
    --> ih : ∀ {φ : Fin n → Space → ℝ}, Ok φ → ∃ F, (∀ (i : Fin n), Approximates (F i) (φ i)) ∧ ∀ᶠ (k : ℕ) in atTop, ∀ (i j : Fin n), ∫ (x : Space), F i k x * F j k x = if i = j then 1 else 0
    --> φ : Fin (n + 1) → Space → ℝ
    --> ⊢ ∃ F, (∀ (i : Fin (n + 1)), Approximates (F i) (φ i)) ∧ ∀ᶠ (k : ℕ) in atTop, ∀ (i j : Fin (n + 1)), …
    obtain ⟨F, hF, ho⟩ := ih (φ := fun i => φ i.succ) ⟨fun i => h.1 _, fun i j => by simp [h.2]⟩
    --> F : Fin n → ℕ → Space → ℝ;  hF : ∀ (i : Fin n), Approximates (F i) (φ i.succ)
    --> ho : ∀ᶠ (k : ℕ) in atTop, ∀ (i j : Fin n), ∫ (x : Space), F i k x * F j k x = if i = j then 1 else 0
    obtain ⟨A, hA⟩ := (h.1 0).exists_approximates
    --> A : ℕ → Space → ℝ;  hA : Approximates A (φ 0)
    let B := fun k x => A k x + ∑ i, (-∫ y, A k y*F i k y)*F i k x
    have hB : Approximates B (φ 0) := by
      have := hA.add (Approximates.sum univ (fun _ => 1) fun i _ => ap_seq (hF i) (hA.value.mul (hF i).value).integral.neg)
      --> this : Approximates (fun n_1 x => A n_1 x + ∑ a, 1 * ((-∫ (x : Space), A n_1 x * F a n_1 x) * F a n_1 x)) fun x => φ 0 x + ∑ a, 1 * ((-∫ (x : Space), φ 0 x * φ a.succ x) * φ a.succ x)
      simpa only [h.2, (Fin.succ_ne_zero _).symm, if_false, neg_zero, zero_mul, one_mul, sum_const_zero, add_zero] using this
    have hN := (hB.value.mul hB.value).integral
    --> hN : Tendsto (fun n => ∫ (x : Space), B n x * B n x) atTop (𝓝 (∫ (x : Space), φ 0 x * φ 0 x))
    rw [h.2, if_pos rfl] at hN
    --> hN : Tendsto (fun n => ∫ (x : Space), B n x * B n x) atTop (𝓝 1)
    have hC := ap_seq hB (hN.sqrt.inv₀ (by simp))
    --> hC : Approximates (fun n x => (√(∫ (x : Space), B n x * B n x))⁻¹ * B n x) fun x => (√1)⁻¹ * φ 0 x
    simp only [sqrt_one, inv_one, one_mul] at hC
    --> hC : Approximates (fun n x => (√(∫ (x : Space), B n x * B n x))⁻¹ * B n x) fun x => φ 0 x
    refine ⟨Fin.cons (fun k x => (√(∫ y, B k y*B k y))⁻¹*B k x) F, Fin.cases hC hF, ?_⟩
    --> ⊢ ∀ᶠ (k : ℕ) in atTop, ∀ (i j : Fin (n + 1)), ∫ (x : Space), Fin.cons (fun k x => (√(∫ (y : Space), B k y * B k y))⁻¹ * B k x) F i k x * Fin.cons (fun k x => (√(∫ (y : Space), B k y * B k y))⁻¹ * B k x) F j k x = if i = j then 1 else 0
    filter_upwards [ho, hN.eventually (lt_mem_nhds one_pos)] with k ho hp
    --> k : ℕ;  ho : ∀ (i j : Fin n), ∫ (x : Space), F i k x * F j k x = if i = j then 1 else 0
    --> hp : 0 < ∫ (x : Space), B k x * B k x
    have t1 := (hA.test k).rapid
    --> t1 : Rapid (A k)
    have t2 := fun i => ((hF i).test k).rapid
    --> t2 : ∀ (i : Fin n), Rapid (F i k)
    have o (j) : ∫ x, B k x*F j k x = 0 := by
      simp only [B, add_mul]
      --> ⊢ ∫ (x : Space), A k x * F j k x + (∑ i, (-∫ (y : Space), A k y * F i k y) * F i k x) * F j k x = 0
      rw [integral_add (by fun_prop) (by fun_prop), isum _ _ _ _ (by intros; fun_prop)]; /-> ⊢ (∫ (a : Space), A k a * F j k a) + ∑ i, (-∫ (y : Space), A k y * F i k y) * ∫ (x : Space), F i k x * F j k x = 0 -/ simp [ho]
    clear_value B
    refine Fin.cases (Fin.cases ?_ fun j => ?_) fun i => Fin.cases ?_ fun j => ?_
    --> ⊢ ∫ (x : Space), Fin.cons … F 0 k x * Fin.cons … F 0 k x = if 0 = 0 then 1 else 0
    · simp only [Fin.cons_zero, mul_mul_mul_comm _ (B k _), integral_const_mul, ← mul_inv, mul_self_sqrt hp.le]; /-> ⊢ (∫ (y : Space), B k y * B k y)⁻¹ * ∫ (a : Space), B k a * B k a = if True then 1 else 0 -/ simp [hp.ne']
    --> j : Fin n
    --> ⊢ ∫ (x : Space), Fin.cons … F 0 k x * Fin.cons … F j.succ k x = if 0 = j.succ then 1 else 0
    · simp [mul_assoc, integral_const_mul, o, (Fin.succ_ne_zero _).symm]
    --> i : Fin n
    --> ⊢ ∫ (x : Space), Fin.cons … F i.succ k x * Fin.cons … F 0 k x = if i.succ = 0 then 1 else 0
    · rw [icomm]; /-> ⊢ ∫ (x : Space), … * Fin.cons (fun k x => (√(∫ (y : Space), B k y * B k y))⁻¹ * B k x) F i.succ k x = if i.succ = 0 then 1 else 0 -/ simp [mul_assoc, integral_const_mul, o]
    --> i j : Fin n
    --> ⊢ ∫ (x : Space), Fin.cons … F i.succ k x * Fin.cons … F j.succ k x = if i.succ = j.succ then 1 else 0
    · simp [ho]
lemma cv_rep {F f} (h : Converges (E := Space) F f) (hf : Rapid f) : Tendsto (fun n => selfRepulsion (F n)) atTop (𝓝 (selfRepulsion f)) := …  -- left out, as it's proved elsewhere
lemma ge_eq (f) : gradientEnergy f = (∫ x, gradSq f x)/2 := by
  simp only [gradientEnergy, ← sum_div, integral_div]; /-> ⊢ (∫ (a : Space), ∑ i, (fderiv ℝ f a) (EuclideanSpace.single i 1) ^ 2) / 2 = (∫ (x : Space), gradSq f x) / 2 -/ rfl
lemma cv_one {n} {φ : Fin n → Space → ℝ} {F : Fin n → ℕ → Space → ℝ} (h : ∀ i, Approximates (F i) (φ i)) :
    Tendsto (fun k => oneSpin (F · k)) atTop (𝓝 (oneSpin φ)) := by
  simp only [oneSpin, ge_eq]
  --> ⊢ Tendsto (fun k => ∑ x, (∫ (x_1 : Space), gradSq (F x k) x_1) / 2 - ∑ x, ∑ x_1, selfRepulsion (F x k * F x_1 k)) atTop (𝓝 (∑ x, (∫ (x_1 : Space), gradSq (φ x) x_1) / 2 - ∑ i, ∑ j, selfRepulsion (φ i * φ j)))
  exact (tendsto_finsetSum _ fun i _ => (h i).gradSq.integral.div_const 2).sub (tendsto_finsetSum _ fun i _ => tendsto_finsetSum _ fun j _ =>
    cv_rep ((h i).value.mul (h j).value) ((h i).trial.mul_tempered (h j).trial.tempered).rapid)
lemma approx {α : Fin 13 → _} {β : Fin 12 → _} (a : Ok α) (b : Ok β) {E} (h : hartreeFock nuclei α β < E) :
    ∃ (α : Fin 13 → _) (β : Fin 12 → _), AreOrbitals α ∧ AreOrbitals β ∧ hartreeFock nuclei α β < E := by
  obtain ⟨A, hA, oA⟩ := ap_orb a
  --> A : Fin 13 → ℕ → Space → ℝ;  hA : ∀ (i : Fin 13), Approximates (A i) (α i)
  --> oA : ∀ᶠ (k : ℕ) in atTop, ∀ (i j : Fin 13), ∫ (x : Space), A i k x * A j k x = if i = j then 1 else 0
  obtain ⟨B, hB, oB⟩ := ap_orb b
  --> B : Fin 12 → ℕ → Space → ℝ;  hB : ∀ (i : Fin 12), Approximates (B i) (β i)
  --> oB : ∀ᶠ (k : ℕ) in atTop, ∀ (i j : Fin 12), ∫ (x : Space), B i k x * B j k x = if i = j then 1 else 0
  have r := (Converges.sum univ fun i _ => (hA i).value.sq).add (Converges.sum univ fun i _ => (hB i).value.sq)
  --> r : Converges (fun n x => ∑ a, A a n x ^ 2 + ∑ a, B a n x ^ 2) fun x => ∑ a, α a x ^ 2 + ∑ a, β a x ^ 2
  have := a.1; have := b.1
  --> this✝ : ∀ (i : Fin 13), Trial (α i);  this : ∀ (i : Fin 12), Trial (β i)
  have : Tendsto (fun k => hartreeFock nuclei (A · k) (B · k)) atTop (𝓝 (hartreeFock nuclei α β)) := by
    simp only [hartreeFock, electrostatic, VN_eq]
    --> ⊢ Tendsto (fun k => ((oneSpin fun x => A x k) + oneSpin fun x => B x k) + ((nuclearRepulsion nuclei + selfRepulsion fun r => ∑ x, A x k r ^ 2 + ∑ x, B x k r ^ 2) - ∫ (r : Space), VN r * (∑ x, A x k r ^ 2 + ∑ x, B x k r ^ 2))) atTop (𝓝 (oneSpin α + oneSpin β + ((nuclearRepulsion nuclei + selfRepulsion fun r => ∑ i, α i r ^ 2 + ∑ i, β i r ^ 2) - ∫ (r : Space), VN r * (∑ i, α i r ^ 2 + ∑ i, β i r ^ 2))))
    exact ((cv_one hA).add (cv_one hB)).add (((cv_rep r (by fun_prop)).const_add _).sub (r.integral_mul VN_w))
  obtain ⟨k, x, y, z⟩ := (oA.and (oB.and (this.eventually (gt_mem_nhds h)))).exists
  --> k : ℕ;  x : ∀ (i j : Fin 13), ∫ (x : Space), A i k x * A j k x = if i = j then 1 else 0
  --> y : ∀ (i j : Fin 12), ∫ (x : Space), B i k x * B j k x = if i = j then 1 else 0
  --> z : (hartreeFock nuclei (fun x => A x k) fun x => B x k) < E
  exact ⟨_, _, ⟨fun i => ⟨((hA i).test k).1, ((hA i).test k).2⟩, x⟩, ⟨fun i => ⟨((hB i).test k).1, ((hB i).test k).2⟩, y⟩, z⟩
lemma orb_ok {n φ} (h : Orbitals n φ) : Ok fun i : Fin n => φ i := ⟨fun i => h.1 _ i.2, fun i j => by simp [h.2 _ i.2 _ j.2, Fin.ext_iff]⟩
lemma hf_det {α β} (a : Orbitals 13 α) (b : Orbitals 12 β) : hartreeFock nuclei (fun i : Fin 13 => α i) (fun i : Fin 12 => β i) = form (molecule 25 13 nuclei) (occupy 25 13 α β) (occupy 25 13 α β) := by
  rw [(elements_molecule 25 13 nuclei).single a b rfl]
  have ta := (orb_ok a).1; have tb := (orb_ok b).1
  --> ta : ∀ (i : Fin 13), Trial ((fun i => α ↑i) i);  tb : ∀ (i : Fin 12), Trial ((fun i => β ↑i) i)
  --> ⊢ (long)
  simp only [sum_range]
  have key {n m} (A : Fin n → Space → ℝ) (B : Fin m → Space → ℝ) (t1 : ∀ i, Trial (A i)) (t2 : ∀ i, Trial (B i)) :
      ∫ x, VN x*(∑ i, A i x^2+∑ i, B i x^2) = (∑ i, ∫ x, VN x*A i x^2)+∑ i, ∫ x, VN x*B i x^2 := by
    clear ta tb
    simp only [mul_add, mul_sum]; /-> ⊢ ∫ (x : Space), ∑ i, VN x * A i x ^ 2 + ∑ i, VN x * B i x ^ 2 = … -/ rw [integral_add, integral_finsetSum, integral_finsetSum] <;> (intros; fun_prop)
  have t : ∀ i ∈ (univ : Finset (Fin 13 ⊕ Fin 12)), Rapid (Sum.elim (fun (i : Fin 13) x => α i x*α i x) (fun (i : Fin 12) x => β i x*β i x) i) := by
    rintro (i|i) -
    --> i : Fin 13
    --> ⊢ Rapid (Sum.elim (fun i x => α (↑i) x * α (↑i) x) (fun i x => β (↑i) x * β (↑i) x) (Sum.inl i))
    exacts [((ta i).mul_tempered (ta i).tempered).rapid, ((tb i).mul_tempered (tb i).tempered).rapid]
  have r := repulsion_sum_sum univ univ 1 1 t t
  simp only [Pi.one_apply, one_mul, Fintype.sum_sum_type, Sum.elim_inl, Sum.elim_inr, sum_add_distrib] at r
  have w : Weight fun x => -VN x := by fun_prop
  simp only [hartreeFock, electrostatic, VN_eq, key _ _ ta tb, oneSpin, ge_eq, form₁_self w (ta _), form₁_self w (tb _), neg_mul, integral_neg]
  simp only [selfRepulsion, sq, r, sum_add_distrib, sum_sub_distrib, sum_neg_distrib, ← sum_div, Pi.mul_apply]
  have s (f g : Space → ℝ) : ∫ x, ∫ y, f x*g x*(g y*f y)/‖x-y‖ = ∫ x, ∫ y, f x*g x*(f y*g y)/‖x-y‖ := by simp only [mul_comm (g _)]
  have s' {n} (A : Fin n → Space → ℝ) := sum_congr (s₁ := univ) rfl fun i _ => sum_congr (s₁ := univ) rfl fun j _ => s (A i) (A j)
  --> s' : ∀ {n : ℕ} (A : Fin n → Space → ℝ), ∑ i, ∑ j, ∫ (x : Space) (y : Space), A i x * A j x * (A j y * A i y) / ‖x - y‖ = ∑ i, ∑ j, ∫ (x : Space) (y : Space), A i x * A j x * (A i y * A j y) / ‖x - y‖
  --> ⊢ (long)
  linarith [s' fun i : Fin 13 => α i, s' fun i : Fin 12 => β i]
lemma bo_eq (x) : bo x = boys 0 x := by
  unfold bo; split_ifs with h; /-> h : x < 1.23456  ⊢ boys 0 x = boys 0 x -/ rfl
  --> h : ¬x < 1.23456  ⊢ √π / 2 * erf √x / √x = boys 0 x
  have p : 0 < x := by linarith
  have := softCoulomb_eq_erf 1 (sqrt_pos.2 p).ne'
  --> this : softCoulomb 1 √x = erf (1 * √x) / √x
  simp only [softCoulomb_eq_boys, one_pow, one_mul, sq_sqrt p.le] at this
  --> this : 2 * 1 / √π * boys 0 x = erf √x / √x
  rw [mul_div_assoc, ← this]; /-> ⊢ √π / 2 * (2 * 1 / √π * boys 0 x) = boys 0 x -/ field_simp
lemma hc0 (a X) : hermiteCoulomb 0 a 0 X = bo (a*(X 0^2+X 1^2+X 2^2)) := by
  rw [show (0 : Fin 3 → ℕ) = ![0,0,0] by decide, hermiteCoulomb_zero, bo_eq]; /-> ⊢ (-2 * a) ^ 0 * boys 0 … = boys 0 (a * (X.ofLp 0 ^ 2 + X.ofLp 1 ^ 2 + X.ofLp 2 ^ 2)) -/ simp
def ub (p : ℕ) := b (oU+p)
lemma ub_mul (p q x) : ub p x*ub q x = G (uP p q) x := (G_add _ _ _).symm
lemma uP_pos (p q) : 0 < uP p q 1 := add_pos (BP_pos _) (BP_pos _)
lemma uS_eq (p q) : uS p q = amp (uP p q)*(π*√π/(uP p q 1*√(uP p q 1))) := (I3_eq (uP_pos p q)).trans (by rw [sq3 (uP_pos p q), p32])
lemma uh_eq (p q) : form₁ (fun x => -VN x) (ub p) (ub q) = uh p q := by
  have t (p) : Trial (ub p) := b_trial _
  have k : KE (ub p) (ub q) = _ := (KE_G (BP_pos _) (t q)).trans (congrArg _ (int_LG (BP_pos _) (BP_pos _)))
  --> k : KE (ub p) (ub q) = -IL (BP (oU + p)) (BP (oU + q))
  rw [form_KE (by fun_prop) (t p) (t q), k, uh, sub_eq_add_neg]; congr 1
  --> ⊢ ∫ (x : Space), -VN x * (ub p x * ub q x) = -∑ a ∈ range 6, NZ a * (uS p q * (2 / √π) * √(uP p q 1) * bo (uP p q 1 * ((uX p q 0 - NX a 0) ^ 2 + (uX p q 1 - NX a 1) ^ 2 + (uX p q 2 - NX a 2) ^ 2)))
  simp only [neg_mul, integral_neg, VN]
  --> ⊢ -∫ (a : Space), (∑ a_1 ∈ range 6, NZ a_1 * (1 / ‖a - NC a_1‖)) * (ub p a * ub q a) = …
  rw [isum _ _ _ _ (by intros; fun_prop)]; congr 1; refine sum_congr rfl fun a _ => congrArg _ ?_
  --> a : ℕ;  x✝ : a ∈ range 6
  --> ⊢ ∫ (x : Space), 1 / ‖x - NC a‖ * (ub p x * ub q x) = uS p q * (2 / √π) * √(uP p q 1) * …
  have h := uP_pos p q
  --> h : 0 < uP p q 1
  simp only [ub_mul, G_h h, mul_left_comm _ (amp _), integral_const_mul, hermiteGauss_coulomb h, hc0, uS_eq]
  --> ⊢ amp (uP p q) * (2 * π / uP p q 1 * bo (uP p q 1 * ((cen (uP p q) - NC a).ofLp 0 ^ 2 + (cen (uP p q) - NC a).ofLp 1 ^ 2 + (cen (uP p q) - NC a).ofLp 2 ^ 2))) = amp (uP p q) * (π * √π / (uP p q 1 * √(uP p q 1))) * (2 / √π) * √(uP p q 1) * …
  rw [← mul_assoc]; congr 1; /-> ⊢ amp (uP p q) * (2 * π / uP p q 1) = … -/ field_simp
lemma ug_eq (p q r s) : ∫ x, ∫ y, ub p x*ub q x*(ub r y*ub s y)/‖x-y‖ = ug p q r s := by
  have h := uP_pos p q; have k := uP_pos r s
  --> h : 0 < uP p q 1;  k : 0 < uP r s 1
  simp only [ub_mul, G_h h, G_h k, mul_mul_mul_comm (amp _), mul_div_assoc (amp _*amp _), integral_const_mul, hermiteGauss_repulsion h k, add_zero, hc0, ug, uS_eq, tsp, ← mul_assoc _ _ (bo _)]
  congr 1
  --> ⊢ amp (uP p q) * amp (uP r s) * (2 * π ^ 2 * √(π / (uP p q 1 + uP r s 1)) / (uP p q 1 * uP r s 1) * (-1) ^ (0 0 + 0 1 + 0 2)) = amp (uP p q) * amp (uP r s) * (π * √π / (uP p q 1 * √(uP p q 1)) * (π * √π / (uP r s 1 * √(uP r s 1)))) * (2 / √π) * √(uP p q 1 * uP r s 1 / (uP p q 1 + uP r s 1))
  rw [sqrt_div pi_pos.le, sqrt_div (by positivity), sqrt_mul h.le]; simp; /-> ⊢ amp (uP p q) * amp (uP r s) * (2 * π ^ 2 * (√π / √(uP p q 1 + uP r s 1)) / (uP p q 1 * uP r s 1)) = … * (√(uP p q 1) * √(uP r s 1) / √(uP p q 1 + uP r s 1)) -/ field_simp
lemma upper (h : Upper.Facts) {E} (hE : EUp < E) : ∃ (α : Fin 13 → _) (β : Fin 12 → _), AreOrbitals α ∧ AreOrbitals β ∧ hartreeFock nuclei α β < E := by
  have t : ∀ p < nU, Trial (ub p) := fun _ _ => b_trial _
  have o (s n) (hs : s < 2) (hn : n ≤ 13) : Orbitals n (combine nU ub (uU s)) :=
    orbitals_of_gramSchmidt t uS (uC s) (uW s) (fun _ _ _ _ => int_bb _ _) (fun _ _ _ _ => by rw [uW]) (fun _ _ => by rw [uU]) fun i hi => h.1 s hs i (by omega)
  have a := o 0 13 (by omega) le_rfl; have b := o 1 12 (by omega) (by omega)
  --> a : Orbitals 13 (combine nU ub (uU 0));  b : Orbitals 12 (combine nU ub (uU 1))
  refine approx (orb_ok a) (orb_ok b) (lt_of_eq_of_lt ?_ hE)
  --> ⊢ (hartreeFock nuclei (fun i => combine nU ub (uU 0) ↑i) fun i => combine nU ub (uU 1) ↑i) = EUp
  rw [hf_det a b, (elements_molecule 25 13 nuclei).density (P := uD 0) (Q := uD 1) t a b rfl (fun _ _ => rfl) (fun _ _ => rfl)]
  --> ⊢ nuclearRepulsion nuclei + ∑ p ∈ range nU, ∑ q ∈ range nU, (uD 0 p q + uD 1 p q) * form₁ (fun y => -(List.map (fun n => n.1 / ‖y - n.2‖) nuclei).sum) (ub p) (ub q) + (∑ p ∈ range nU, ∑ q ∈ range nU, ∑ r ∈ range nU, ∑ s ∈ range nU, ((uD 0 p q + uD 1 p q) * (uD 0 r s + uD 1 r s) - uD 0 p s * uD 0 q r - uD 1 p s * uD 1 q r) * ∫ (y : Space) (z : Space), (ub p * ub q) y * (ub r * ub s) z / ‖y - z‖) / 2 = EUp
  have s1 (p q r s) : ug p q r s = ug p q s r := by simp only [← ug_eq, mul_comm (ub r _)]
  have s2 (p q r s) : ug p q r s = ug q p r s := by simp only [← ug_eq, mul_comm (ub p _)]
  have s3 (s p q) : uD s p q = uD s q p := by simp only [uD, mul_comm]
  have := half (T := uJ) (F := fun p q => ∑ r ∈ range nU, ∑ s ∈ range nU, uc p q r s*ug p q r s) (fun p q h => by
    --> p q : ℕ;  h : q ≤ p  ⊢ uJ p q = ∑ r ∈ range nU, ∑ s ∈ range nU, uc p q r s * ug p q r s
    rw [uJ, if_pos h, tri_sum]; congr! 3; rw [add_mul]; congr 2; apply s1) (fun p q => by
    --> p q : ℕ
    --> ⊢ ∑ r ∈ range nU, ∑ s ∈ range nU, uc p q r s * ug p q r s = ∑ r ∈ range nU, ∑ s ∈ range nU, uc q p r s * ug q p r s
    rw [sum_comm]; refine sum_congr rfl fun r _ => sum_congr rfl fun s _ => ?_
    --> r : ℕ;  x✝¹ : r ∈ range nU;  s : ℕ;  x✝ : s ∈ range nU
    --> ⊢ uc p q s r * ug p q s r = uc q p r s * ug q p r s
    rw [s1, s2]; simp only [uc, s3 _ p q, s3 _ r s]; /-> ⊢ ((uD 0 q p + uD 1 q p) * (uD 0 s r + uD 1 s r) - uD 0 p r * uD 0 q s - uD 1 p r * uD 1 q s) * ug q p r s = ((uD 0 q p + uD 1 q p) * (uD 0 s r + uD 1 s r) - uD 0 q s * uD 0 p r - uD 1 q s * uD 1 p r) * ug q p r s -/ ring)
  --> this : ∀ (i j : ℕ), (if j ≤ i then uJ i j else uJ j i) = ∑ r ∈ range nU, ∑ s ∈ range nU, uc i j r s * ug i j r s
  simp only [EUp, this, enuc, VN_eq, uh_eq, Pi.mul_apply, ug_eq, uc]
end HF
end
end

-- Module Low
def Low.Facts : Prop :=
  (∀ «a» : ℕ, «a» < (6 : ℕ) → (∀ «k» : ℕ, «k» < ((Numerics.«m1») + (1 : ℕ)) → (((Numerics.«ncf» «a» «k») = (0 : ℝ)) ∨ ((Numerics.«gA» «k») = «a»)))) ∧
  (∀ «a» : ℕ, «a» < (6 : ℕ) → (∀ «i» : ℕ, «i» < (Numerics.«nr») → ((-(Numerics.«nB» «a»)) ≤ ((Numerics.«PN» «a» (Numerics.«mesh» «a» «i») (Numerics.«mesh» «a» («i» + (1 : ℕ))) (0 : ℕ)) + (∑ «k» ∈ Finset.range (3 : ℕ), (min (0 : ℝ) (Numerics.«PN» «a» (Numerics.«mesh» «a» «i») (Numerics.«mesh» «a» («i» + (1 : ℕ))) («k» + (1 : ℕ))))))))) ∧
  (∀ «i» : ℕ, «i» < (Numerics.«nr») → ((0 : ℝ) ≤ (((Numerics.«PW» (Numerics.«mesh» (6 : ℕ) «i») (Numerics.«mesh» (6 : ℕ) («i» + (1 : ℕ))) (0 : ℕ)) + (∑ «k» ∈ Finset.range (3 : ℕ), (min (0 : ℝ) (Numerics.«PW» (Numerics.«mesh» (6 : ℕ) «i») (Numerics.«mesh» (6 : ℕ) («i» + (1 : ℕ))) («k» + (1 : ℕ)))))) + (0.000000001 : ℝ)))) ∧
  True
section
noncomputable section
namespace HF
open Real Finset QM Numerics
def Vn (x : Space) := ∑ a ∈ range 6, (nB a+∑ k ∈ range (m1+1), ncf a k*d k x)
@[fun_prop] lemma Vn_s : Slow Vn := by unfold Vn; /-> ⊢ Slow fun x => ∑ a ∈ range 6, (nB a + ∑ k ∈ range (m1 + 1), ncf a k * d k x) -/ fun_prop
def Vx (g : ℕ) (x : Space) := Wm g x+(we g+weta g)
@[fun_prop] lemma Vx_s (g) : Slow (Vx g) := by unfold Vx; /-> ⊢ Slow fun x => Wm g x + (we g + weta g) -/ fun_prop
lemma VV_eq (T : Two.Facts) (x) : VV x = -rho-Vn x+∑ g ∈ range ng, (VH g x-Vx g x/2) := by
  have a : ∑ k ∈ range (m1+1), (∑ g ∈ range ng, Wd g k)*d k x = ∑ g ∈ range ng, Wm g x := by
    simp only [sum_mul]; rw [sum_comm]; /-> ⊢ ∑ y ∈ range ng, ∑ x_1 ∈ range (m1 + 1), Wd y x_1 * d x_1 x = ∑ g ∈ range ng, Wm g x -/ exact sum_congr rfl fun g h => Wd_eq T (mem_range.1 h) x
  simp only [VV, Vc, sub_mul, sum_sub_distrib, div_mul_eq_mul_div, ← sum_div, a]
  --> ⊢ ∑ x_1 ∈ range (m1 + 1), (if x_1 = 0 then -rho - ∑ a ∈ range 6, nB a - (∑ g ∈ range ng, (we g + weta g)) / 2 else ∑ g ∈ range ng, hf g * hps g (x_1 - 1)) * d x_1 x - ∑ x_1 ∈ range (m1 + 1), (∑ a ∈ range 6, ncf a x_1) * d x_1 x - (∑ g ∈ range ng, Wm g x) / 2 = -rho - Vn x + (∑ x_1 ∈ range ng, VH x_1 x - (∑ i ∈ range ng, Vx i x) / 2)
  rw [sum_range_succ']; simp only [Nat.succ_ne_zero, if_false, if_true, d0, Nat.add_sub_cancel, d_succ, sum_mul, Vn, VH, Vx, sum_add_distrib]
  rw [sum_comm (s := range m1), sum_comm (s := range (m1+1))]; ring
lemma nucl (H : One.Facts) (L : Low.Facts) {f} (h : Test f) : ∫ x, VN x*f x^2 ≤ (∫ x, Vn x*f x^2)+(1/2-theta)*∫ x, gradSq f x := by
  have : ∑ a ∈ range 6, exp (lep a)*∫ x, 1/‖x-NC a‖^2*f x^2 ≤ (1/2-theta)*∫ x, gradSq f x := by
    rw [theta, sub_sub_cancel, mul_sum, sum_mul]; refine sum_le_sum fun a _ => ?_
    --> a : ℕ;  x✝ : a ∈ range 6
    --> ⊢ rexp (lep a) * ∫ (x : Space), 1 / ‖x - NC a‖ ^ 2 * f x ^ 2 ≤ 4 * rexp (lep a) * ∫ (x : Space), gradSq f x
    grw [hardy h]; /-> ⊢ rexp (lep a) * (4 * ∫ (x : Space), gradSq f x) ≤ 4 * rexp (lep a) * ∫ (x : Space), gradSq f x -/ linarith
  grw [← this]; rw [← isum _ _ _ _ (by intros; fun_prop), ← integral_add (by fun_prop) (by fun_prop)]
  --> ⊢ ∫ (x : Space), VN x * f x ^ 2 ≤ ∫ (a : Space), Vn a * f a ^ 2 + (∑ i ∈ range 6, rexp (lep i) * (1 / ‖a - NC i‖ ^ 2)) * f a ^ 2
  refine integral_mono_ae (by fun_prop) (by fun_prop) ?_
  --> ⊢ (fun x => VN x * f x ^ 2) ≤ᵐ[volume] fun a => …
  filter_upwards [ae_all_iff.2 fun a => volume.ae_ne (NC a)] with x hx
  --> x : Space;  hx : ∀ (i : ℕ), x ≠ NC i
  --> ⊢ VN x * f x ^ 2 ≤ Vn x * f x ^ 2 + (∑ i ∈ range 6, rexp (lep i) * (1 / ‖x - NC i‖ ^ 2)) * f x ^ 2
  rw [← add_mul, Vn, VN, ← sum_add_distrib]; refine mul_le_mul_of_nonneg_right (sum_le_sum fun a ha => ?_) (sq_nonneg _)
  --> a : ℕ;  ha : a ∈ range 6
  --> ⊢ NZ a * (1 / ‖x - NC a‖) ≤ nB a + ∑ k ∈ range (m1 + 1), ncf a k * d k x + rexp (lep a) * (1 / ‖x - NC a‖ ^ 2)
  rw [mem_range] at ha
  --> ha : a < 6
  have m := H.1.2.2.2.2 a (by omega)
  --> m : mesh a 0 = 0 ∧ mesh a nr = 0
  have r := norm_sub_pos_iff.2 (hx a)
  --> r : 0 < ‖x - NC a‖
  have := ((minorant_poles (exp (lep a)) (-NZ a) (.inl (exp_pos _))).add (Minorant.sum fun t (_ : t < m1+1) => minorant_gaussian (ncf a t) (ga_nn t))).le (g := mesh a) (n := 3)
    (L.2.1 a ha) H.1.2.2.2.1 m.1.ge r (by linarith [m.1]) (.inl m.2)
  --> this : -nB a ≤ rexp (lep a) / ‖x - NC a‖ ^ 2 + -NZ a / ‖x - NC a‖ + ∑ j ∈ range (m1 + 1), ncf a j * rexp (-ga j * ‖x - NC a‖ ^ 2)
  have e : ∑ k ∈ range (m1+1), ncf a k*d k x = ∑ k ∈ range (m1+1), ncf a k*exp (-ga k*‖x-NC a‖^2) := sum_congr rfl fun k hk => by
    --> k : ℕ;  hk : k ∈ range (m1 + 1)  ⊢ ncf a k * d k x = ncf a k * rexp (-ga k * ‖x - NC a‖ ^ 2)
    rcases L.1 a ha k (mem_range.1 hk) with z | z
    --> z : ncf a k = 0
    · simp [z]
    --> z : gA k = a
    · simp [d, G_NP, gX, gx, z, ha, NC]
  simp only [e, mul_one_div]; rw [neg_div] at this; /-> this : -nB a ≤ rexp (lep a) / ‖x - NC a‖ ^ 2 + -(NZ a / ‖x - NC a‖) + …  ⊢ NZ a / ‖x - NC a‖ ≤ nB a + ∑ k ∈ range (m1 + 1), ncf a k * rexp (-ga k * ‖x - NC a‖ ^ 2) + rexp (lep a) / ‖x - NC a‖ ^ 2 -/ linarith
lemma kern (T : Two.Facts) (C : Chk.Facts) (H : One.Facts) (L : Low.Facts) (z : S2) (h : z.1 ≠ z.2) : ∑ g ∈ range ng, wk g (we g) z ≤ CK z+0.000000001 := by
  have m := H.1.2.2.2.2 6 (by omega)
  --> m : mesh 6 0 = 0 ∧ mesh 6 nr = 0
  have r := norm_sub_pos_iff.2 h
  --> r : 0 < ‖z.1 - z.2‖
  have ch (i hi) := neg_le_iff_add_nonneg.2 (L.2.2.1 i hi)
  --> ch : ∀ i < nr, -1e-9 ≤ PW (mesh 6 i) (mesh 6 (i + 1)) 0 + ∑ k ∈ range 3, min 0 (PW (mesh 6 i) (mesh 6 (i + 1)) (k + 1))
  have := ((minorant_poles 0 1 (by simp)).add (Minorant.sum fun t (_ : t < nsc) => minorant_gaussian (-scw t) (a := sa t) (exp_pos _).le)).le (g := mesh 6) (n := 3)
    ch H.1.2.2.2.1 m.1.ge r (by linarith [m.1]) (.inl m.2)
  --> this : -1e-9 ≤ 0 / ‖z.1 - z.2‖ ^ 2 + 1 / ‖z.1 - z.2‖ + ∑ j ∈ range nsc, -scw j * rexp (-sa j * ‖z.1 - z.2‖ ^ 2)
  trans ∑ s ∈ range nsc, scw s*gs (sa s) z.1 z.2
  --> ⊢ ∑ g ∈ range ng, wk g (we g) z ≤ ∑ s ∈ range nsc, scw s * gs (sa s) z.1 z.2
  · refine le_trans (le_of_eq ?_) (sum_le_sum fun s hs => mul_le_mul_of_nonneg_right (job3 T C (mem_range.1 hs) (md z)) (exp_pos _).le)
    --> ⊢ ∑ g ∈ range ng, wk g (we g) z = ∑ i ∈ range nsc, (∑ g ∈ range ng, if sg g = i then Wm g (md z) + we g else 0) * gs (sa i) z.1 z.2
    simp only [sum_mul]; rw [sum_comm]; refine sum_congr rfl fun g hg => ?_
    --> g : ℕ;  hg : g ∈ range ng
    --> ⊢ wk g (we g) z = ∑ x ∈ range nsc, (if sg g = x then Wm g (md z) + we g else 0) * gs (sa x) z.1 z.2
    simp [(T.1 g (mem_range.1 hg)).2.2.2.1, wk, ag, gs]
  --> ⊢ ∑ s ∈ range nsc, scw s * gs (sa s) z.1 z.2 ≤ CK z + 1e-9
  · simp only [gs, CK, neg_mul, sum_neg_distrib, zero_div] at *; /-> this : -1e-9 ≤ 0 + 1 / ‖z.1 - z.2‖ + -∑ x ∈ range nsc, scw x * rexp (-(sa x * ‖z.1 - z.2‖ ^ 2))  ⊢ ∑ x ∈ range nsc, scw x * rexp (-(sa x * ‖z.1 - z.2‖ ^ 2)) ≤ 1 / ‖z.1 - z.2‖ + 1e-9 -/ linarith
variable {n : ℕ} {φ : Fin n → Space → ℝ}
def dens (φ : Fin n → Space → ℝ) (x : Space) := ∑ i, φ i x^2
def gam (φ : Fin n → Space → ℝ) (z : S2) := ∑ i, φ i z.1*φ i z.2
lemma Ok.dr (o : Ok φ) : Rapid (dens φ) := by have := o.1; unfold dens; /-> this : ∀ (i : Fin n), Trial (φ i)  ⊢ Rapid fun x => ∑ i, φ i x ^ 2 -/ fun_prop
lemma Ok.gr (o : Ok φ) : Rapid (gam φ) := Rapid.sum _ fun i _ => (o.1 i).rapid.tensor (o.1 i).rapid
lemma Ok.pr (o : Ok φ) (i j) : Rapid fun x => φ i x*φ j x := (o.1 i).rapid.mul_slow (o.1 j).slow
lemma Ok.di (o : Ok φ) {V} (h : Weight V) : ∫ x, V x*dens φ x = ∑ i, ∫ x, V x*φ i x^2 := by
  have := o.1; simp only [dens, mul_sum]; rw [integral_finsetSum]; intros; /-> this : ∀ (i : Fin n), Trial (φ i);  i✝ : Fin n;  a✝ : i✝ ∈ univ  ⊢ Integrable (fun x => V x * φ i✝ x ^ 2) volume -/ fun_prop
lemma Ok.d1 (o : Ok φ) : ∫ x, dens φ x = n := by simpa [sq, o.2] using o.di (V := fun _ => 1) (by fun_prop)
lemma Ok.gi (o : Ok φ) {K : S2 → ℝ} (h : Weight K) : ∫ z, K z*gam φ z^2 = ∑ i, ∑ j, ∫ z : S2, K z*(φ i z.1*φ j z.1*(φ i z.2*φ j z.2)) := by
  have t {f : S2 → ℝ} (k : Rapid f) : Integrable fun z => K z*f z := by fun_prop
  rw [← sum_product', ← integral_finsetSum _ fun q _ => t ((o.pr q.1 q.2).tensor (o.pr q.1 q.2))]
  --> ⊢ ∫ (z : S2), K z * gam φ z ^ 2 = ∫ (a : S2), ∑ i ∈ univ ×ˢ univ, K a * (φ i.1 a.1 * φ i.2 a.1 * (φ i.1 a.2 * φ i.2 a.2))
  refine icg fun z => ?_
  --> z : S2
  --> ⊢ K z * gam φ z ^ 2 = ∑ i ∈ univ ×ˢ univ, K z * (φ i.1 z.1 * φ i.2 z.1 * (φ i.1 z.2 * φ i.2 z.2))
  rw [← mul_sum, sum_product, sq, gam, sum_mul_sum]; congr 1; congr! 2; /-> x✝¹ : Fin n;  a✝¹ : x✝¹ ∈ univ;  x✝ : Fin n;  a✝ : x✝ ∈ univ  ⊢ φ x✝¹ z.1 * φ x✝¹ z.2 * (φ x✝ z.1 * φ x✝ z.2) = φ (x✝¹, x✝).1 z.1 * φ (x✝¹, x✝).2 z.1 * (φ (x✝¹, x✝).1 z.2 * φ (x✝¹, x✝).2 z.2) -/ ring
lemma Ok.g1 (o : Ok φ) {V} (h : Slow V) : ∫ z : S2, V z.1*gam φ z^2 = ∫ x, V x*dens φ x := by
  rw [o.gi (Slow.weight (by fun_prop)), o.di h.weight]; refine sum_congr rfl fun i _ => ?_
  --> i : Fin n;  x✝ : i ∈ univ
  --> ⊢ ∑ j, ∫ (z : S2), V z.1 * (φ i z.1 * φ j z.1 * (φ i z.2 * φ j z.2)) = ∫ (x : Space), V x * φ i x ^ 2
  have e (j) := iprod (fun x => V x*(φ i x*φ j x)) fun x => φ i x*φ j x
  --> e : ∀ (j : Fin n), ∫ (z : S2), V z.1 * (φ i z.1 * φ j z.1) * (φ i z.2 * φ j z.2) = (∫ (x : Space), V x * (φ i x * φ j x)) * ∫ (x : Space), φ i x * φ j x
  simp only [mul_assoc (V _)] at e; /-> e : ∀ (j : Fin n), ∫ (z : S2), V z.1 * (φ i z.1 * φ j z.1 * (φ i z.2 * φ j z.2)) = … -/ simp [e, o.2, sq]
lemma Ok.g2 (o : Ok φ) {V} (h : Slow V) : ∫ z : S2, V z.2*gam φ z^2 = ∫ x, V x*dens φ x := by
  rw [← o.g1 h]; refine (integral_prod_swap _).symm.trans (icg fun z => ?_)
  --> z : Space × Space  ⊢ V z.swap.2 * gam φ z.swap ^ 2 = V z.1 * gam φ z ^ 2
  simp only [gam, Prod.swap, mul_comm (φ _ z.2)]
lemma spin (T : Two.Facts) (C : Chk.Facts) (H : One.Facts) (L : Low.Facts) {s} (hs : s < 2) (hn : n = ns s) (a : AreOrbitals φ) (o : Ok φ) :
    EO s+rho*n-(∑ g ∈ range ng, cB s g)/2-∑ c ∈ range 5, ((∫ z, (Kb s c z-Kt s c z)^2)/(2*exp (leta c))+exp (leta c)*n/2) ≤
    (∑ i, gradientEnergy (φ i))-(∫ x, VN x*dens φ x)+(∑ g ∈ range ng, ∫ x, VH g x*dens φ x)-(∑ g ∈ range ng, ∫ z, wk g (we g) z*gam φ z^2)/2 := by
  have A : EO s ≤ ∑ i, QQ s (φ i) (φ i) := by subst hn; /-> φ : Fin (ns s) → Space → ℝ -/ exact onebody C H hs o
  have r1 := o.dr; have r2 := o.gr
  --> r1 : Rapid (dens φ);  r2 : Rapid (gam φ)
  have B := exch T (job2 C) s r2
  --> B : (∑ i ∈ range nm, ∑ j ∈ range nm, Md s i j * ∫ (z : S2), TF i j z * gam φ z) - (∑ g ∈ range ng, cB s g) / 2 - ∑ c ∈ range 5, ((∫ (z : S2), (Kb s c z - Kt s c z) ^ 2) / (2 * rexp (leta c)) + (rexp (leta c) * ∫ (z : S2), gam φ z ^ 2) / 2) ≤ (∑ g ∈ range ng, ∫ (z : S2), RR g z * gam φ z ^ 2) / 2
  have g1 : ∫ z, gam φ z^2 = n := by simpa [o.d1] using o.g1 (V := fun _ => 1) (by fun_prop)
  rw [g1] at B
  --> B : … - ∑ c ∈ range 5, (… + rexp (leta c) * ↑n / 2) ≤ …
  have M : ∑ i, quad nm (Mf s) (be (φ i)) ≤ ∑ i ∈ range nm, ∑ j ∈ range nm, Md s i j*∫ z, TF i j z*gam φ z := by
    trans ∑ i, quad nm (Md s) (be (φ i))
    --> ⊢ ∑ i, quad nm (Mf s) (be (φ i)) ≤ ∑ i, quad nm (Md s) (be (φ i))
    · refine sum_le_sum fun i _ => ?_
      --> i : Fin n;  x✝ : i ∈ univ  ⊢ quad nm (Mf s) (be (φ i)) ≤ quad nm (Md s) (be (φ i))
      unfold Mf; rw [quad_sub, qsq]; /-> ⊢ quad nm (Md s) (be (φ i)) - ∑ a ∈ range kk, (∑ i_1 ∈ range nm, LL s a i_1 * be (φ i) i_1) ^ 2 ≤ quad nm (Md s) (be (φ i)) -/ exact sub_le_self _ (by positivity)
    --> ⊢ ∑ i, quad nm (Md s) (be (φ i)) ≤ ∑ i ∈ range nm, ∑ j ∈ range nm, Md s i j * ∫ (z : S2), TF i j z * gam φ z
    apply le_of_eq; unfold quad; rw [sum_comm]; refine sum_congr rfl fun i _ => ?_
    --> i : ℕ;  x✝ : i ∈ range nm  ⊢ ∑ x, ∑ j ∈ range nm, be (φ x) i * Md s i j * be (φ x) j = …
    rw [sum_comm]; refine sum_congr rfl fun j _ => ?_
    --> j : ℕ;  x✝ : j ∈ range nm
    --> ⊢ ∑ x, be (φ x) i * Md s i j * be (φ x) j = Md s i j * ∫ (z : S2), TF i j z * gam φ z
    simp only [gam, mul_sum]; rw [integral_finsetSum _ fun k _ => ((TF_r i j).mul_slow ((o.1 k).rapid.tensor (o.1 k).rapid).slow).integrable, mul_sum]
    --> ⊢ ∑ x, be (φ x) i * Md s i j * be (φ x) j = ∑ i_1, Md s i j * ∫ (a : S2), TF i j a * (φ i_1 a.1 * φ i_1 a.2)
    refine sum_congr rfl fun k _ => ?_
    --> k : Fin n;  x✝ : k ∈ univ
    --> ⊢ be (φ k) i * Md s i j * be (φ k) j = Md s i j * ∫ (a : S2), TF i j a * (φ k a.1 * φ k a.2)
    rw [mul_right_comm, mul_comm, be, be, ← iprod]; /-> ⊢ Md s i j * ∫ (z : S2), F i z.1 * φ k z.1 * (F j z.2 * φ k z.2) = … -/ exact congrArg _ (icg fun z => by unfold TF; /-> z : S2  ⊢ F i z.1 * φ k z.1 * (F j z.2 * φ k z.2) = F i z.1 * F j z.2 * (φ k z.1 * φ k z.2) -/ ring)
  have N := sum_le_sum fun i (_ : i ∈ univ) => nucl H L (f := φ i) ⟨(a.1 i).1, (a.1 i).2⟩
  --> N : ∑ i, ∫ (x : Space), VN x * φ i x ^ 2 ≤ ∑ i, ((∫ (x : Space), Vn x * φ i x ^ 2) + (1 / 2 - theta) * ∫ (x : Space), gradSq (φ i) x)
  simp only [QQ_self s (o.1 _), sum_add_distrib, ← mul_sum, ← o.di VN_w, ← o.di Vn_s.weight, ← o.di VV_s.weight] at A N
  --> A : EO s ≤ ((theta * ∑ i, ∫ (x : Space), gradSq (φ i) x) + ∫ (x : Space), VV x * dens φ x) + ∑ x, quad nm (Mf s) (be (φ x))
  --> N : ∫ (x : Space), VN x * dens φ x ≤ (∫ (x : Space), Vn x * dens φ x) + (1 / 2 - theta) * ∑ i, ∫ (x : Space), gradSq (φ i) x
  have V : ∫ x, VV x*dens φ x = -rho*n-(∫ x, Vn x*dens φ x)+∑ g ∈ range ng, ((∫ x, VH g x*dens φ x)-(∫ x, Vx g x*dens φ x)/2) := by
    simp only [VV_eq T, add_mul, sub_mul, sum_mul, div_mul_eq_mul_div]
    --> ⊢ ∫ (x : Space), -rho * dens φ x - Vn x * dens φ x + ∑ x_1 ∈ range ng, (VH x_1 x * dens φ x - Vx x_1 x * dens φ x / 2) = …
    generalize dens φ = ρ, o.d1 = e at *
    --> ρ : Space → ℝ;  e : ∫ (x : Space), ρ x = ↑n;  r1 : Rapid ρ
    --> A : EO s ≤ (… + ∫ (x : Space), VV x * ρ x) + ∑ x, quad nm (Mf s) (be (φ x))
    --> N : ∫ (x : Space), VN x * ρ x ≤ (∫ (x : Space), Vn x * ρ x) + (1 / 2 - theta) * ∑ i, ∫ (x : Space), gradSq (φ i) x
    --> ⊢ ∫ (x : Space), -rho * ρ x - Vn x * ρ x + ∑ x_1 ∈ range ng, (VH x_1 x * ρ x - Vx x_1 x * ρ x / 2) = (-rho * ↑n - ∫ (x : Space), Vn x * ρ x) + ∑ g ∈ range ng, ((∫ (x : Space), VH g x * ρ x) - (∫ (x : Space), Vx g x * ρ x) / 2)
    rw [integral_add (by fun_prop) (by fun_prop), integral_sub (by fun_prop) (by fun_prop), integral_const_mul, e, integral_finsetSum _ (by intros; /-> a✝ : i✝ ∈ range ng  ⊢ Integrable (fun a => VH i✝ a * ρ a - Vx i✝ a * ρ a / 2) volume -/ fun_prop)]
    --> ⊢ (-rho * ↑n - ∫ (a : Space), Vn a * ρ a) + ∑ i ∈ range ng, ∫ (a : Space), VH i a * ρ a - Vx i a * ρ a / 2 = …
    congr! 2; /-> a✝ : x✝ ∈ range ng  ⊢ ∫ (a : Space), VH x✝ a * ρ a - Vx x✝ a * ρ a / 2 = (∫ (x : Space), VH x✝ x * ρ x) - (∫ (x : Space), Vx x✝ x * ρ x) / 2 -/ rw [integral_sub (by fun_prop) (by fun_prop), integral_div]
  have X : ∀ g ∈ range ng, (∫ z, RR g z*gam φ z^2)+(∫ z, wk g (we g) z*gam φ z^2) ≤ ((∫ z : S2, Vx g z.1*gam φ z^2)+∫ z : S2, Vx g z.2*gam φ z^2)/2 := by
    intro g hg
    --> g : ℕ;  hg : g ∈ range ng
    rw [← integral_add (by fun_prop) (by fun_prop), ← integral_add (by fun_prop) (by fun_prop), ← integral_div]
    --> ⊢ ∫ (a : S2), RR g a * gam φ a ^ 2 + wk g (we g) a * gam φ a ^ 2 ≤ ∫ (a : S2), (Vx g a.1 * gam φ a ^ 2 + Vx g a.2 * gam φ a ^ 2) / 2
    refine integral_mono (by fun_prop) (by fun_prop) fun z => ?_
    --> z : S2
    --> ⊢ RR g z * gam φ z ^ 2 + wk g (we g) z * gam φ z ^ 2 ≤ (Vx g z.1 * gam φ z ^ 2 + Vx g z.2 * gam φ z ^ 2) / 2
    have := mul_nonneg (mul_nonneg (T.1 g (mem_range.1 hg)).2.1 (sub_nonneg.2 (abs_le.1 (gs_le (ag_pos g).le z.1 z.2)).2)) (sq_nonneg (gam φ z))
    --> this : 0 ≤ we g * (1 - gs (ag g) z.1 z.2) * gam φ z ^ 2
    simp only [RR, wk, Vx]; /-> ⊢ ((Wm g z.1 + Wm g z.2) / 2 + weta g - (Wm g (md z) + 0) * gs (ag g) z.1 z.2) * gam φ z ^ 2 + (Wm g (md z) + we g) * gs (ag g) z.1 z.2 * gam φ z ^ 2 ≤ ((Wm g z.1 + (we g + weta g)) * gam φ z ^ 2 + (Wm g z.2 + (we g + weta g)) * gam φ z ^ 2) / 2 -/ linarith
  have X := sum_le_sum X
  --> X : ∑ i ∈ range ng, ((∫ (z : S2), RR i z * gam φ z ^ 2) + ∫ (z : S2), wk i (we i) z * gam φ z ^ 2) ≤ ∑ i ∈ range ng, ((∫ (z : S2), Vx i z.1 * gam φ z ^ 2) + ∫ (z : S2), Vx i z.2 * gam φ z ^ 2) / 2
  simp only [o.g1 (Vx_s _), o.g2 (Vx_s _), sum_add_distrib, sum_sub_distrib, ← sum_div] at X V
  --> X : (∑ x ∈ range ng, ∫ (z : S2), RR x z * gam φ z ^ 2) + ∑ x ∈ range ng, ∫ (z : S2), wk x (we x) z * gam φ z ^ 2 ≤ ((∑ x ∈ range ng, ∫ (x_1 : Space), Vx x x_1 * dens φ x_1) + ∑ x ∈ range ng, ∫ (x_1 : Space), Vx x x_1 * dens φ x_1) / 2
  --> V : ∫ (x : Space), VV x * dens φ x = … + ((∑ x ∈ range ng, ∫ (x_1 : Space), VH x x_1 * dens φ x_1) - (∑ i ∈ range ng, ∫ (x : Space), Vx i x * dens φ x) / 2)
  have : ∑ i, gradientEnergy (φ i) = (∑ i, ∫ x, gradSq (φ i) x)/2 := by simp only [ge_eq, sum_div]
  linarith
lemma Ok.one (o : Ok φ) : oneSpin φ = (∑ i, gradientEnergy (φ i))-(∫ z, CK z*gam φ z^2)/2 := by
  simp only [oneSpin, o.gi CK_w, selfRepulsion, Pi.mul_apply, rep_eq (o.pr _ _) (o.pr _ _), sum_div]
lemma lower (T : Two.Facts) (C : Chk.Facts) (H : One.Facts) (L : Low.Facts) {α : Fin 13 → _} {β : Fin 12 → _} (a : AreOrbitals α) (b : AreOrbitals β) : ELo ≤ hartreeFock nuclei α β := by
  have oa : Ok α := ⟨fun i => Test.trial ⟨(a.1 i).1, (a.1 i).2⟩, a.2⟩
  have ob : Ok β := ⟨fun i => Test.trial ⟨(b.1 i).1, (b.1 i).2⟩, b.2⟩
  have A := spin (n := 13) T C H L (s := 0) (by omega) rfl a oa
  --> A : EO 0 + rho * ↑13 - (∑ g ∈ range ng, cB 0 g) / 2 - ∑ c ∈ range 5, ((∫ (z : S2), (Kb 0 c z - Kt 0 c z) ^ 2) / (2 * rexp (leta c)) + rexp (leta c) * ↑13 / 2) ≤ ((∑ i, gradientEnergy (α i) - ∫ (x : Space), VN x * dens α x) + ∑ g ∈ range ng, ∫ (x : Space), VH g x * dens α x) - (∑ g ∈ range ng, ∫ (z : S2), wk g (we g) z * gam α z ^ 2) / 2
  have B := spin (n := 12) T C H L (s := 1) (by omega) rfl b ob
  --> B : EO 1 + rho * ↑12 - (∑ g ∈ range ng, cB 1 g) / 2 - ∑ c ∈ range 5, ((∫ (z : S2), (Kb 1 c z - Kt 1 c z) ^ 2) / (2 * rexp (leta c)) + rexp (leta c) * ↑12 / 2) ≤ ((∑ i, gradientEnergy (β i) - ∫ (x : Space), VN x * dens β x) + ∑ g ∈ range ng, ∫ (x : Space), VH g x * dens β x) - (∑ g ∈ range ng, ∫ (z : S2), wk g (we g) z * gam β z ^ 2) / 2
  have go (g hg) : GO g := fun t ht => ((T.1 g hg).2.2.2.2.1 t ht).1
  obtain ⟨ρ, e⟩ : ∃ ρ, ρ = fun x => dens α x+dens β x := ⟨_, rfl⟩
  have r : Rapid ρ := e ▸ oa.dr.add ob.dr
  have ra := oa.dr; have rb := ob.dr; have ga := oa.gr; have gb := ob.gr
  --> ra : Rapid (dens α);  rb : Rapid (dens β);  ga : Rapid (gam α);  gb : Rapid (gam β)
  have sp {V} (h : Weight V) : ∫ x, V x*ρ x = (∫ x, V x*dens α x)+∫ x, V x*dens β x := by
    simp only [e, mul_add]; /-> ⊢ ∫ (x : Space), V x * dens α x + V x * dens β x = … -/ rw [integral_add] <;> fun_prop
  have J := sum_le_sum fun g (h : g ∈ range ng) => have h := mem_range.1 h; hartree (go g h) (job2 C g h) (T.1 g h).1 (T.1 g h).2.2.2.2.2 r
  --> J : ∑ i ∈ range ng, ((∫ (x : Space), VH i x * ρ x) - hC i) ≤ ∑ i ∈ range ng, (∫ (z : S2), wk i (we i) z * (ρ z.1 * ρ z.2)) / 2
  simp only [sp (VH_r _).weight, sum_sub_distrib, sum_add_distrib, ← sum_div] at J
  --> J : ((∑ x ∈ range ng, ∫ (x_1 : Space), VH x x_1 * dens α x_1) + ∑ x ∈ range ng, ∫ (x_1 : Space), VH x x_1 * dens β x_1) - ∑ x ∈ range ng, hC x ≤ (∑ i ∈ range ng, ∫ (z : S2), wk i (we i) z * (ρ z.1 * ρ z.2)) / 2
  let P := fun z : S2 => ρ z.1*ρ z.2-gam α z^2-gam β z^2
  have rP : Rapid P := by unfold P; /-> ⊢ Rapid fun z => ρ z.1 * ρ z.2 - gam α z ^ 2 - gam β z ^ 2 -/ fun_prop
  have iP {K : S2 → ℝ} (h : Weight K) : ∫ z, K z*P z = (∫ z, K z*(ρ z.1*ρ z.2))-(∫ z, K z*gam α z^2)-∫ z, K z*gam β z^2 := by
    simp only [P, mul_sub]; /-> ⊢ ∫ (z : S2), K z * (ρ z.1 * ρ z.2) - K z * gam α z ^ 2 - K z * gam β z ^ 2 = … -/ rw [integral_sub, integral_sub] <;> fun_prop
  have pP (z) : 0 ≤ P z := by
    have c {n} (φ : Fin n → _) : gam φ z^2 ≤ dens φ z.1*dens φ z.2 := sum_mul_sq_le_sq_mul_sq _ _ _
    have : 0 ≤ dens α z.1*dens β z.2+dens β z.1*dens α z.2 := by unfold dens; /-> ⊢ 0 ≤ (∑ i, α i z.1 ^ 2) * ∑ i, β i z.2 ^ 2 + (∑ i, β i z.1 ^ 2) * ∑ i, α i z.2 ^ 2 -/ positivity
    simp only [P, e]; /-> ⊢ 0 ≤ (dens α z.1 + dens β z.1) * (dens α z.2 + dens β z.2) - gam α z ^ 2 - gam β z ^ 2 -/ linarith [c α, c β]
  have nP : ∫ z, P z ≤ 625 := by
    refine (integral_mono rP.integrable (r.tensor r).integrable fun z => by simp only [P]; linarith [sq_nonneg (gam α z), sq_nonneg (gam β z)]).trans ?_
    --> ⊢ ∫ (x : S2), ρ x.1 * ρ x.2 ≤ 625
    rw [iprod, e, integral_add ra.integrable rb.integrable, oa.d1, ob.d1]; /-> ⊢ (↑13 + ↑12) * (↑13 + ↑12) ≤ 625 -/ norm_num
  clear_value P
  have K : ∑ g ∈ range ng, ∫ z, wk g (we g) z*P z ≤ (∫ z, CK z*P z)+0.000000001*∫ z, P z := by
    rw [← integral_finsetSum _ (by intros; fun_prop), ← integral_const_mul, ← integral_add (by fun_prop) (by fun_prop)]
    --> ⊢ ∫ (a : S2), ∑ i ∈ range ng, wk i (we i) a * P a ≤ ∫ (a : S2), CK a * P a + 1e-9 * P a
    refine integral_mono_ae (by fun_prop) (by fun_prop) ?_
    --> ⊢ (fun a => ∑ i ∈ range ng, wk i (we i) a * P a) ≤ᵐ[volume] fun a => CK a * P a + 1e-9 * P a
    have : ∀ᵐ z : S2, z.1 ≠ z.2 := (Measure.ae_prod_iff_ae_ae (p := fun z : S2 => z.1 ≠ z.2) (isOpen_ne_fun continuous_fst continuous_snd).measurableSet).2 (.of_forall fun x => (volume.ae_ne x).mono fun _ h => h.symm)
    filter_upwards [this] with z h
    --> z : S2;  h : z.1 ≠ z.2  ⊢ ∑ i ∈ range ng, wk i (we i) z * P z ≤ CK z * P z + 1e-9 * P z
    rw [← sum_mul, ← add_mul]; /-> ⊢ (∑ i ∈ range ng, wk i (we i) z) * P z ≤ (CK z + 1e-9) * P z -/ exact mul_le_mul_of_nonneg_right (kern T C H L z h) (pP z)
  simp only [iP CK_w, iP (wk_slow _ _).weight, sum_sub_distrib] at K
  --> K : ((∑ x ∈ range ng, ∫ (z : S2), wk x (we x) z * (ρ z.1 * ρ z.2)) - ∑ x ∈ range ng, ∫ (z : S2), wk x (we x) z * gam α z ^ 2) - ∑ x ∈ range ng, ∫ (z : S2), wk x (we x) z * gam β z ^ 2 ≤ (((∫ (z : S2), CK z * (ρ z.1 * ρ z.2)) - ∫ (z : S2), CK z * gam α z ^ 2) - ∫ (z : S2), CK z * gam β z ^ 2) + 1e-9 * ∫ (z : S2), P z
  have : hartreeFock nuclei α β = oneSpin α+oneSpin β+electrostatic nuclei ρ := by rw [e]; /-> ⊢ hartreeFock nuclei α β = oneSpin α + oneSpin β + electrostatic nuclei fun x => dens α x + dens β x -/ rfl
  simp only [this, oa.one, ob.one, electrostatic, selfRepulsion, rep_eq r r, VN_eq, sp VN_w, enuc, ELo, CX, eB_eq fun l h => go _ (T.2.1 l h)]
  simp only [add_div, sum_add_distrib, ← sum_div, ← sum_mul] at A B ⊢
  --> A : … - (∑ x ∈ range 5, (∫ (z : S2), (Kb 0 x z - Kt 0 x z) ^ 2) / (2 * rexp (leta x)) + (∑ i ∈ range 5, rexp (leta i)) * ↑13 / 2) ≤ …
  --> B : … - (∑ x ∈ range 5, (∫ (z : S2), (Kb 1 x z - Kt 1 x z) ^ 2) / (2 * rexp (leta x)) + (∑ i ∈ range 5, rexp (leta i)) * ↑12 / 2) ≤ …
  --> ⊢ (long)
  push_cast at A B
  --> A : EO 0 + rho * 13 - (∑ g ∈ range ng, cB 0 g) / 2 - (… + (∑ i ∈ range 5, rexp (leta i)) * 13 / 2) ≤ …
  --> B : EO 1 + rho * 12 - (∑ g ∈ range ng, cB 1 g) / 2 - (… + (∑ i ∈ range 5, rexp (leta i)) * 12 / 2) ≤ …
  --> ⊢ (long)
  linarith
lemma final (T : Two.Facts) (C : Chk.Facts) (H : One.Facts) (L : Low.Facts) (U : Upper.Facts) {l u} (hl : l ≤ ELo) (hu : EUp < u) : Claim l ∧ ¬Claim u := by
  obtain ⟨α, β, a, b, h⟩ := upper U hu
  --> α : Fin 13 → Space → ℝ;  β : Fin 12 → Space → ℝ;  a : AreOrbitals α;  b : AreOrbitals β
  --> h : hartreeFock nuclei α β < u
  refine ⟨le_csInf ⟨_, α, β, a, b, rfl⟩ ?_, not_le.2 (csInf_lt_of_lt ⟨l, ?_⟩ ⟨α, β, a, b, rfl⟩ h)⟩ <;>
  · rintro _ ⟨α, β, a, b, rfl⟩; exact hl.trans (lower T C H L a b)
end HF
end
end

-- Module Main
def Main.Facts : Prop :=
  ((-(259.88 : ℝ)) ≤ (Numerics.«ELo»)) ∧
  ((Numerics.«EUp») < (-(253.769 : ℝ))) ∧
  True
theorem Facts.Two (h : _root_.Facts) : Two.Facts :=
  ⟨h.1, h.2.1, h.2.2.1, trivial⟩
theorem Facts.Chk (h : _root_.Facts) : Chk.Facts :=
  ⟨h.2.2.2.1, h.2.2.2.2.1, trivial⟩
theorem Facts.One (h : _root_.Facts) : One.Facts :=
  ⟨h.2.2.2.2.2.1, h.2.2.2.2.2.2.1, h.2.2.2.2.2.2.2.1, h.2.2.2.2.2.2.2.2.1, h.2.2.2.2.2.2.2.2.2.1, trivial⟩
theorem Facts.Upper (h : _root_.Facts) : Upper.Facts :=
  ⟨h.2.2.2.2.2.2.2.2.2.2.1, trivial⟩
theorem Facts.Low (h : _root_.Facts) : Low.Facts :=
  ⟨h.2.2.2.2.2.2.2.2.2.2.2.1, h.2.2.2.2.2.2.2.2.2.2.2.2.1, h.2.2.2.2.2.2.2.2.2.2.2.2.2.1, trivial⟩
theorem Facts.Main (h : _root_.Facts) : Main.Facts :=
  ⟨h.2.2.2.2.2.2.2.2.2.2.2.2.2.2.1, h.2.2.2.2.2.2.2.2.2.2.2.2.2.2.2.1, trivial⟩
section
theorem main : Facts → Claim (-259.88) ∧ ¬Claim (-253.769) := fun h => HF.final h.Two h.Chk h.One h.Low h.Upper h.Main.1 h.Main.2.1
end
```
